# The free energy of CrCl: bounds proved in Lean

## Problem

I want rigorous lower and upper bounds on the Helmholtz free energy of CrCl with its nuclei 4.228 bohr apart in a cavity, −T log Tr exp(−H/T), in hartree. The temperature T is 0.1 hartree, and the trace runs over all states of exactly 41 electrons, with all their spin states. A hard wall, on which the wave function vanishes, keeps the electrons inside a box about the origin, where |x|, |y| and |z| are below 2.9, 4.1 and 4.8 bohr. Otherwise the Hamiltonian is the nonrelativistic Coulomb one, with fixed point nuclei, and the energy includes their repulsion. The Lean file below gives their positions in bohr.

## Result

The exact value is between -1588.4095 and -1496.8039. The bounds differ by 5.8% of the size of the lower one.

## The claim in Lean 4

```lean
import Mathlib

open MeasureTheory

abbrev Space := EuclideanSpace ℝ (Fin 3)

/-- `N` quantum particles: their masses, their potential energy, and a condition on their wave function. -/
structure Particles (N : ℕ) where
  mass : Fin N → ℝ
  potential : (Fin N → Space) → ℝ
  Allowed : ((Fin N → Space) → ℝ) → Prop

def Particles.IsState {N : ℕ} (S : Particles N) (ψ : (Fin N → Space) → ℝ) : Prop :=
  ContDiff ℝ (⊤ : ℕ∞) ψ ∧ HasCompactSupport ψ ∧ S.Allowed ψ ∧ ∫ x, ψ x ^ 2 = 1

noncomputable def kinetic {N : ℕ} (mass : Fin N → ℝ) (ψ : (Fin N → Space) → ℝ)
    (x : Fin N → Space) : ℝ :=
  ∑ i, ∑ k, fderiv ℝ ψ x (Pi.single i (EuclideanSpace.single k 1)) ^ 2 / (2 * mass i)

noncomputable def Particles.energy {N : ℕ} (S : Particles N) (ψ : (Fin N → Space) → ℝ) : ℝ :=
  ∫ x, (kinetic S.mass ψ x + S.potential x * ψ x ^ 2)

noncomputable def Particles.groundEnergy {N : ℕ} (S : Particles N) : ℝ :=
  sInf (S.energy '' {ψ | S.IsState ψ})

/-- The Pauli principle for electrons, of which the first `up` have spin up and the rest spin down. -/
def Pauli {N : ℕ} (up : ℕ) (ψ : (Fin N → Space) → ℝ) : Prop :=
  ∀ i j : Fin N, i ≠ j → (i.val < up ↔ j.val < up) → ∀ x, ψ (x ∘ Equiv.swap i j) = -ψ x

/-- The Coulomb energy of electrons at `x`, among nuclei given as (charge, position). -/
noncomputable def coulomb {N : ℕ} (nuclei : List (ℝ × Space)) (x : Fin N → Space) : ℝ :=
  ∑ i, ((∑ j ∈ Finset.Iio i, 1 / ‖x i - x j‖) - (nuclei.map fun n => n.1 / ‖x i - n.2‖).sum)

/-- The Coulomb repulsion of the nuclei, with each pair counted once. -/
noncomputable def nuclearRepulsion : List (ℝ × Space) → ℝ
  | [] => 0
  | n :: rest => (rest.map fun m => n.1 * m.1 / ‖n.2 - m.2‖).sum + nuclearRepulsion rest

/-- `N` electrons, `up` of them with spin up, among fixed nuclei. -/
noncomputable def molecule (N up : ℕ) (nuclei : List (ℝ × Space)) : Particles N where
  mass _ := 1
  potential x := coulomb nuclei x + nuclearRepulsion nuclei
  Allowed := Pauli up

/-- The same particles, with a further condition on their wave function. -/
def Particles.restrict {N : ℕ} (S : Particles N) (P : ((Fin N → Space) → ℝ) → Prop) : Particles N :=
  { S with Allowed := fun ψ => S.Allowed ψ ∧ P ψ }

/-- The same particles, with `V` added to their potential energy. -/
def Particles.perturb {N : ℕ} (S : Particles N) (V : (Fin N → Space) → ℝ) : Particles N :=
  { S with potential := fun x => S.potential x + V x }

/-- The energy levels, by the min-max principle. They are counted from 0, with multiplicity. -/
noncomputable def Particles.level {N : ℕ} (S : Particles N) (k : ℕ) : ℝ :=
  sInf {E | ∃ ψ : Fin (k + 1) → (Fin N → Space) → ℝ, ∀ c : Fin (k + 1) → ℝ, ∑ a, c a ^ 2 = 1 →
    S.IsState (∑ a, c a • ψ a) ∧ S.energy (∑ a, c a • ψ a) ≤ E}

noncomputable def mean {N : ℕ} (f ψ : (Fin N → Space) → ℝ) : ℝ :=
  ∫ x, f x * ψ x ^ 2

/-- The value of `A` in the ground state, or its least value if there are several: the lower limit of
`A ψ` as the energy of `ψ` tends to the lowest. -/
noncomputable def Particles.groundValue {N : ℕ} (S : Particles N) (A : ((Fin N → Space) → ℝ) → ℝ) : ℝ :=
  sSup {a | ∃ ε > 0, ∀ ψ, S.IsState ψ → S.energy ψ ≤ S.groundEnergy + ε → a ≤ A ψ}

/-- The same particles, kept inside `region` by a hard wall. -/
def Particles.confine {N : ℕ} (S : Particles N) (region : Set Space) : Particles N :=
  S.restrict fun ψ => ∀ x, ψ x ≠ 0 → ∀ i, x i ∈ region

/-- The trace of exp(-H / T), as a supremum over finite orthonormal families of states. -/
noncomputable def Particles.partitionFunction {N : ℕ} (S : Particles N) (T : ℝ) : ℝ :=
  sSup {Z | ∃ (n : ℕ) (ψ : Fin n → (Fin N → Space) → ℝ), (∀ a, S.IsState (ψ a)) ∧
    (∀ a b, a ≠ b → ∫ x, ψ a x * ψ b x = 0) ∧ Z = ∑ a, Real.exp (-S.energy (ψ a) / T)}

noncomputable def nuclei : List (ℝ × Space) :=
  [(24, !₂[0, 0, -1.753]), (17, !₂[0, 0, 2.475])]

def region : Set Space :=
  {r | |r 0| < 2.9 ∧ |r 1| < 4.1 ∧ |r 2| < 4.8}

noncomputable def quantity : ℝ :=
  -0.1 * Real.log (∑ up ∈ Finset.range 42,
    ((molecule 41 up nuclei).confine region).partitionFunction 0.1)

def Claim (bound : ℝ) : Prop :=
  bound ≤ quantity
```

## Numerical facts

These assertions were checked in ball arithmetic. The proof assumes them, as the proposition `Facts` about exact real numbers, with their definitions in the namespace `Numerics`. A body of `...` stands for an array in the certificate.

```python
bits = 256
def qq(a: Nat, j: Nat) -> Real: ...
def ww(j: Nat) -> Real: ...
def RR(a: Nat) -> Real: ...
def eps() -> Real: ...
def so() -> Real: ...
def mu() -> Real: ...
def ss(a: Nat, i: Nat) -> Real: ...
def lam(a: Nat, l: Nat, k: Nat) -> Real: ...
def f0(a: Nat, l: Nat, k: Nat, i: Nat) -> Real: ...
def gs(p: Nat) -> Real: ...
def ga(p: Nat, k: Nat) -> Real: ...
def c0(i: Nat, p: Nat) -> Real: ...
def kk() -> Real: ...
def FF(s: Real, r: Real) -> Real:
    return 2 / sqrt(pi * s) * boys(0, r / s)
def ZZ(a: Nat) -> Real:
    return 24 if a == 0 else 17
def zz(a: Nat) -> Real:
    return -1.753 if a == 0 else 2.475
def LL(k: Nat) -> Real:
    return 2.9 if k == 0 else (4.1 if k == 1 else 4.8)
def UU(a: Nat, s: Real, r: Real) -> Real:
    return sum(qq(a,j) * FF(s + ww(j), r**2) for j in range(20))
def OO(a: Nat, s: Real, r: Real) -> Real:
    return min(0, UU(a,s,r) - ZZ(a) / r)
kap = 1/2 - eps()
cc = OO(0,so(),RR(0)) + OO(1,so(),RR(1)) - FF(so()+so(),0)/2
def xx(a: Nat, i: Nat) -> Real:
    return RR(a) * (i/2000)**2
def hh(a: Nat, i: Nat) -> Real:
    return xx(a,i+1) - xx(a,i)
@table(2,2000)
def HH(a: Nat, i: Nat) -> Real:
    return UU(a,ss(a,i),xx(a,i+1)) + OO(1-a,ss(a,i),4.228-xx(a,i+1)) - FF(ss(a,i)+ss(a,i),0)/2 - cc
assert 0 < eps() and 0 < kap and 0 < so() and RR(0)+RR(1) < 4.228 and 0 < kk()
assert all(0 < RR(a) and RR(a) < 2.9 and RR(a) + abs(zz(a)) < 4.8 for a in range(2))
assert all(0 < ww(j) and 0 <= qq(a,j) for a in range(2) for j in range(20))
assert all(0 < ss(a,i) and 0 <= HH(a,i) and 0 <= 12*kap - ZZ(a)*xx(a,i+1) + HH(a,i)*xx(a,i)**2 for a in range(2) for i in range(2000))
# On [a,b], g/r^2 - z/r + H >= al + be (r - midpoint)
def al(a: Real, b: Real, g: Real, z: Real, H: Real) -> Real:
    return g/((a+b)/2)**2 - z*((a+b)/2)/(a*b) + H
def be(a: Real, b: Real, g: Real, z: Real) -> Real:
    return z/(a*b) - 2*g/((a+b)/2)**3
def gl(l: Nat) -> Real:
    return kap*(real(l)*(real(l)+1))
def er(a: Nat, l: Nat, i: Nat) -> Real:
    return abs(be(xx(a,i),xx(a,i+1),gl(l),ZZ(a)))*hh(a,i)**2/8
@table(2,3,2000)
def AA(a: Nat, l: Nat, i: Nat) -> Real:
    return 0 if i == 0 else al(xx(a,i),xx(a,i+1),gl(l),ZZ(a),HH(a,i)) - er(a,l,i)/xx(a,i)
@table(2,3,2000)
def KK(a: Nat, l: Nat, i: Nat) -> Real:
    return kap - (ZZ(a)*hh(a,i) if i == 0 else er(a,l,i)*xx(a,i)) + min(0,AA(a,l,i))*hh(a,i)**2/2
assert all(0 <= KK(a,l,i) for a in range(2) for l in range(3) for i in range(2000))
@table(2,2000)
def ht(a: Nat, i: Nat) -> Real:
    return hh(a,i)
@table(4,2,3,4,2000)
def fs(t: Nat, a: Nat, l: Nat, k: Nat, i: Nat) -> Real:
    return f0(a,l,k,i) if t == 0 else (fs(t-1,a,l,k,i) if k < t else fs(t-1,a,l,k,i) - sum(fs(t-1,a,l,k,p)*fs(t-1,a,l,t-1,p)*ht(a,p) for p in range(2000))/sum(fs(t-1,a,l,t-1,p)*fs(t-1,a,l,t-1,p)*ht(a,p) for p in range(2000))*fs(t-1,a,l,t-1,i))
@table(2,3,4)
def fn(a: Nat, l: Nat, k: Nat) -> Real:
    return sum(fs(k,a,l,k,p)*fs(k,a,l,k,p)*ht(a,p) for p in range(2000))
@table(2,3,4,2000)
def ff(a: Nat, l: Nat, k: Nat, i: Nat) -> Real:
    return fs(k,a,l,k,i)/sqrt(fn(a,l,k))
assert all(0 < fn(a,l,k) and 0 <= lam(a,l,k) and lam(a,l,k) <= 1000 and ff(a,l,k,0) == 0 for a in range(2) for l in range(3) for k in range(4))
def dl(i: Nat, j: Nat) -> Real:
    return 1 if i == j else 0
@table(2,3,2000)
def ed(a: Nat, l: Nat, i: Nat) -> Real:
    return 2*KK(a,l,i)/hh(a,i)
def par(x: Real, y: Real) -> Real:
    return x*y/(x+y)
def tri(a: Nat, l: Nat, i: Nat, j: Nat) -> Real:
    return sum((par(ed(a,l,p),ed(a,l,p+1))*(dl(i,p)-dl(i,p+1))*(dl(j,p)-dl(j,p+1)) if i == p or i == p+1 else 0) for p in range(1999))
assert all(0 < ed(a,l,i) for a in range(2) for l in range(3) for i in range(2000))
assert all(0 < ed(a,l,1999) + -(kap/RR(a)) for a in range(2) for l in range(3))
@table(2,3,2000,2000)
def MM(a: Nat, l: Nat, i: Nat, j: Nat) -> Real:
    return tri(a,l,i,j) + dl(i,j)*(AA(a,l,i)*hh(a,i) + dl(i,0)*ed(a,l,0) + dl(i,1999)*par(ed(a,l,1999),-(kap/RR(a)))) + sum(lam(a,l,k)*(ff(a,l,k,i)*ht(a,i))*(ff(a,l,k,j)*ht(a,j)) for k in range(4))
assert all(psd(2000, lambda i, j: MM(a,l,i,j)) for a in range(2) for l in range(3))
CC = 408/4.228 - sum(qq(a,i)*qq(b,j)*FF(ww(i)+ww(j),(zz(a)-zz(b))**2) for a in range(2) for i in range(20) for b in range(2) for j in range(20))/2 + 41*cc
E0 = CC - 2*sum((2*real(l)+1)*lam(a,l,k) for a in range(2) for l in range(3) for k in range(4))
zf = prod(1+sqrt(pi/(10*eps()*(pi/LL(k))**2)) for k in range(3))
Om = exp(10*mu())*zf + sum((2*real(l)+1)*log(1+exp(10*(mu()+lam(a,l,k)))) for a in range(2) for l in range(3) for k in range(4)) + 0.001
assert -1588.4095 <= show(CC + 41*mu() - 0.2*Om - 0.1*log(42))
assert all(0 < gs(p) for p in range(114))
def d2(p: Nat, q: Nat) -> Real:
    return sum((ga(p,k)-ga(q,k))**2 for k in range(3))
@table(114,114)
def SS(p: Nat, q: Nat) -> Real:
    return exp(-d2(p,q)/(gs(p)+gs(q)))/sqrt(pi*(gs(p)+gs(q)))**3
@table(114,114)
def us(p: Nat, q: Nat) -> Real:
    return gs(p)*gs(q)/(gs(p)+gs(q))
@table(114,114,3)
def PP(p: Nat, q: Nat, k: Nat) -> Real:
    return (gs(q)*ga(p,k)+gs(p)*ga(q,k))/(gs(p)+gs(q))
@table(21,21,114)
def cs(t: Nat, k: Nat, i: Nat) -> Real:
    return c0(k,i) if t == 0 else (cs(t-1,k,i) if k < t else cs(t-1,k,i) - sum(cs(t-1,k,p)*cs(t-1,t-1,q)*SS(p,q) for p in range(114) for q in range(114))/sum(cs(t-1,t-1,p)*cs(t-1,t-1,q)*SS(p,q) for p in range(114) for q in range(114))*cs(t-1,t-1,i))
@table(21)
def cn(k: Nat) -> Real:
    return sum(cs(k,k,p)*cs(k,k,q)*SS(p,q) for p in range(114) for q in range(114))
assert all(0 < cn(k) for k in range(21))
def co(k: Nat, p: Nat) -> Real:
    return cs(k,k,p)/sqrt(cn(k))
@table(114,114)
def Da(p: Nat, q: Nat) -> Real:
    return sum((co(i%21,p)*co(i%21,q) if i < 21 else 0) for i in range(41))
@table(114,114)
def Db(p: Nat, q: Nat) -> Real:
    return sum((0 if i < 21 else co(i%21,p)*co(i%21,q)) for i in range(41))
def DD(p: Nat, q: Nat) -> Real:
    return Da(p,q)+Db(p,q)
def tk(k: Nat, p: Nat, q: Nat) -> Real:
    return SS(p,q)*(4/(gs(p)*gs(q)))*(us(p,q)/2+(PP(p,q,k)-ga(p,k))*(PP(p,q,k)-ga(q,k)))
def va(a: Nat, p: Nat, q: Nat) -> Real:
    return SS(p,q)*FF(us(p,q),PP(p,q,0)**2+PP(p,q,1)**2+(PP(p,q,2)-zz(a))**2)
def ew(k: Nat, t: Real) -> Real:
    return sum(DD(p,q)*(SS(p,q)*exp(t*PP(p,q,k)-kk()*LL(k)+t**2*us(p,q)/4)) for p in range(114) for q in range(114))
ET = sum(DD(p,q)*tk(k,p,q) for k in range(3) for p in range(114) for q in range(114))
EV = sum(ZZ(a)*sum(DD(p,q)*va(a,p,q) for p in range(114) for q in range(114)) for a in range(2))
EW = sum(ew(k,kk())+ew(k,-kk()) for k in range(3))
def eri(p: Nat, q: Nat, r: Nat, s: Nat) -> Real:
    return SS(p,q)*SS(r,s)*FF(us(p,q)+us(r,s),sum((PP(p,q,k)-PP(r,s,k))**2 for k in range(3)))
def FQ(s: Real, r: Real) -> Real:
    return erf(sqrt(r)*(1/sqrt(s)))/sqrt(r) if 0.00000000000123 < r else FF(s,r)
def erq(p: Nat, q: Nat, r: Nat, s: Nat) -> Real:
    return SS(p,q)*SS(r,s)*FQ(us(p,q)+us(r,s),sum((PP(p,q,k)-PP(r,s,k))**2 for k in range(3)))
def W0(p: Nat, q: Nat, r: Nat, s: Nat) -> Real:
    return DD(p,q)*DD(r,s)-Da(p,s)*Da(r,q)-Db(p,s)*Db(r,q)
def wt(p: Nat, q: Nat) -> Real:
    return 0.5 if q == p else 1
EE = sum(wt(p,q)*sum(wt(r,s)*((W0(p,q,r,s)+W0(q,p,r,s)+W0(p,q,s,r)+W0(q,p,s,r))*erq(p,q,r,s)) for r in range(114) for s in range(r+1)) for p in range(114) for q in range(p+1))
EH = ET/2 + (EE/2 - EV + 408/4.228)
assert 1.6*show(EW) < 1 and show(E0) < -1400.0 and show(E0 + (EH-E0+1.28*kk()**2*EW)/(1-1.6*EW)) < -1496.8039
```

The certificate's arrays, by value or by size: qq: 2 × 20; ww: 20; RR = [2.1571447957264986, 2.070855203273501]; eps = 0.0006010373679802296; so = 0.547324098590937; ss: 2 × 2000; f0: 2 × 3 × 4 × 2000; mu = -0.8181727677213011; gs: 114; ga: 114 × 3; c0: 21 × 114; kk = 7.333415910760891; lam: 2 × 3 × 4.

The calls to `show` printed:

```text
[-1588.409447827286328007179 +/- 1.54e-22]
[0.004123661799160687641913940 +/- 2.91e-23]
[-1582.927784894123397901403 +/- 4.77e-22]
[-1497.127303914622449622740 +/- 2.16e-13]
```

## Proof

Comments that start with `-->` or `/->` are Lean's own output: what is new in the first goal and its hypotheses before the next tactic, apart from very long entries. In them, … is a subterm that hasn't changed since that goal or hypothesis was last shown.

```lean
open Finset Real Numerics
set_option maxHeartbeats 1000000
set_option maxRecDepth 20000
noncomputable section
open MeasureTheory
section
section BMs
variable {X Y : Type} [MeasurableSpace X] [MeasurableSpace Y]
@[fun_prop] def BM (f : X → ℝ) : Prop := Measurable f ∧ ∃ C, ∀ x, |f x| ≤ C
@[fun_prop] lemma BM.const (c : ℝ) : BM fun _ : X => c := ⟨measurable_const,|c|,fun _=>le_rfl⟩
@[fun_prop] lemma BM.add {f g : X → ℝ} (a : BM f) (b : BM g) : BM fun x => f x+g x := …  -- left out, as it's much like another proof
@[fun_prop] lemma BM.mul {f g : X → ℝ} (a : BM f) (b : BM g) : BM fun x => f x*g x := …  -- left out, as it's much like another proof
@[fun_prop] lemma BM.sub {f g : X → ℝ} (a : BM f) (b : BM g) : BM fun x => f x-g x := by
  simpa [sub_eq_add_neg] using a.add ((BM.const (-1)).mul b)
@[fun_prop] lemma BM.sq {f : X → ℝ} (a : BM f) : BM fun x => f x^2 := by simpa [pow_two] using a.mul a
@[fun_prop] lemma BM.sum {I : Type} (s : Finset I) {f : I → X → ℝ} (a : ∀ i, BM (f i)) : BM fun x => ∑ i∈s, f i x := …  -- left out, as it's much like another proof
lemma BM.cp {f : X → ℝ} (a : BM f) {g : Y → X} (h : Measurable g) : BM fun y => f (g y) :=
  ⟨a.1.comp h,a.2.imp fun _ k _ => k _⟩
lemma BM.int {f : X → ℝ} (a : BM f) {μ : Measure X} [IsFiniteMeasure μ] : Integrable f μ :=
  a.2.elim fun C h => .of_bound a.1.aestronglyMeasurable C (.of_forall h)
lemma BM.mi {f g : X → ℝ} (a : BM f) {μ : Measure X} (b : Integrable g μ) : Integrable (fun x=>f x*g x) μ :=
  a.2.elim fun _ h => b.bdd_mul a.1.aestronglyMeasurable (.of_forall h)
lemma BM.ig {f : X × Y → ℝ} (a : BM f) (ν : Measure Y) [IsFiniteMeasure ν] : BM fun x => ∫ y, f (x,y) ∂ν :=
  ⟨a.1.stronglyMeasurable.integral_prod_right'.measurable,a.2.elim fun C h => ⟨_,fun x => norm_integral_le_of_norm_le_const (f:=fun y=>f (x,y)) (C:=C) (.of_forall fun _ => h _)⟩⟩
macro "bm" : tactic => `(tactic| (intros; apply BM.int; fun_prop))
lemma isum {I : Type} {μ : Measure X} (s : Finset I) (c : I → ℝ) {f : I → X → ℝ} (h : ∀ i, Integrable (f i) μ) :
    ∫ x, ∑ i∈s, c i*f i x ∂μ = ∑ i∈s, c i*∫ x, f i x ∂μ := by
  rw [integral_finset_sum _ fun i _ => (h i).const_mul _]; simp only [integral_const_mul]
open Classical in
structure ON {I : Type} (μ : Measure X) (f : I → X → ℝ) : Prop where
  b : ∀ i, BM (f i)
  o : ∀ i j, ∫ x, f i x*f j x ∂μ = if i=j then 1 else 0
variable {I J : Type} [Fintype I] [Fintype J] {μ : Measure X} {ν : Measure Y} [IsFiniteMeasure μ] [IsFiniteMeasure ν] {f : I → X → ℝ} {g : J → Y → ℝ}
lemma lin (h : ∀ i, BM (f i)) {u : X → ℝ} (hu : BM u) (c : I → ℝ) :
    ∫ x, u x*(∑ i, c i*f i x) ∂μ = ∑ i, c i*∫ x, f i x*u x ∂μ := by
  rw [← isum _ _ (by bm)]; simp only [mul_sum]; congr! 3; /-> x✝¹ : X;  x✝ : I;  a✝ : x✝ ∈ univ  ⊢ u x✝¹ * (c x✝ * f x✝ x✝¹) = c x✝ * (f x✝ x✝¹ * u x✝¹) -/ ring
lemma ON.co (h : ON μ f) (c : I → ℝ) (j) : ∫ x, f j x*(∑ i, c i*f i x) ∂μ = c j := by
  classical
  rw [lin h.b (h.b j)]; /-> ⊢ ∑ i, c i * ∫ (x : X), f i x * f j x ∂μ = c j -/ simp [h.o]
lemma ON.nm (h : ON μ f) (c : I → ℝ) : ∫ x, (∑ i, c i*f i x)^2 ∂μ = ∑ i, c i^2 := by
  have := h.b
  --> this : ∀ (i : I), BM (f i)
  simp only [sq]; rw [lin h.b (by fun_prop)]; /-> ⊢ ∑ i, c i * ∫ (x : X), f i x * ∑ i, c i * f i x ∂μ = ∑ x, c x * c x -/ simp only [h.co]
lemma ON.res (h : ON μ f) {u : X → ℝ} (hu : BM u) :
    ∫ x, (u x-∑ i, (∫ y, f i y*u y ∂μ)*f i x)^2 ∂μ = ∫ x, u x^2 ∂μ - ∑ i, (∫ y, f i y*u y ∂μ)^2 := by
  have := h.b
  --> this : ∀ (i : I), BM (f i)
  simp only [sub_sq,mul_assoc]
  --> ⊢ ∫ (x : X), u x ^ 2 - 2 * (u x * …) + (∑ i, (∫ (y : X), f i y * u y ∂μ) * f i x) ^ 2 ∂μ = …
  rw [integral_add (by bm) (by bm),integral_sub (by bm) (by bm),h.nm,integral_const_mul,lin h.b hu]
  --> ⊢ ∫ (a : X), u a ^ 2 ∂μ - 2 * ∑ i, (∫ (y : X), f i y * u y ∂μ) * ∫ (x : X), f i x * u x ∂μ + … = ∫ (x : X), u x ^ 2 ∂μ - ∑ i, (∫ (y : X), f i y * u y ∂μ) ^ 2
  simp only [sq]; /-> ⊢ ∫ (a : X), u a * u a ∂μ - 2 * ∑ i, (∫ (y : X), f i y * u y ∂μ) * ∫ (y : X), f i y * u y ∂μ + ∑ x, (∫ (y : X), f x y * u y ∂μ) * ∫ (y : X), f x y * u y ∂μ = ∫ (a : X), u a * u a ∂μ - ∑ x, (∫ (y : X), f x y * u y ∂μ) * ∫ (y : X), f x y * u y ∂μ -/ ring
lemma ON.bes (h : ON μ f) {u : X → ℝ} (hu : BM u) : ∑ i, (∫ y, f i y*u y ∂μ)^2 ≤ ∫ x, u x^2 ∂μ := by
  rw [← sub_nonneg,← h.res hu]; /-> ⊢ 0 ≤ ∫ (x : X), (u x - ∑ i, (∫ (y : X), f i y * u y ∂μ) * f i x) ^ 2 ∂μ -/ positivity
def LF (μ : Measure X) (f : I → X → ℝ) (e : I → ℝ) (E : ℝ) (u : X → ℝ) : ℝ :=
  E*∫ x, u x^2 ∂μ + ∑ i, (e i-E)*(∫ x, f i x*u x ∂μ)^2
lemma LFb (h : ∀ j, BM (g j)) (e E) {u : X × Y → ℝ} (hu : BM u) : BM fun x => LF ν g e E fun y => u (x,y) :=
  ((BM.const _).mul (hu.sq.ig ν)).add (BM.sum _ fun j => (BM.const _).mul ((((h j).cp measurable_snd).mul hu).ig ν).sq)
lemma tens (hf : ON μ f) (hg : ON ν g) (e d) {E : ℝ} (he : ∀ i, 0≤ e i) (hd : ∀ i, 0≤ d i) (hE : 0≤ E) {u : X × Y → ℝ} (hu : BM u) :
    LF (μ.prod ν) (fun (k:I×J) z => f k.1 z.1*g k.2 z.2) (fun k=>e k.1+d k.2) E u ≤ 
    ∫ y, LF μ f e E (fun x=>u (x,y)) ∂ν + ∫ x, LF ν g d E (fun y=>u (x,y)) ∂μ := by
  have fb:=hf.b
  --> fb : ∀ (i : I), BM (f i)
  have gb:=hg.b
  --> gb : ∀ (i : J), BM (g i)
  let a i y := ∫ x, f i x*u (x,y) ∂μ
  let b j x := ∫ y, g j y*u (x,y) ∂ν
  let c i j := ∫ z, f i z.1*g j z.2*u z ∂μ.prod ν
  have us := hu.cp (measurable_swap (α:=Y) (β:=X))
  --> us : BM fun y => u y.swap
  have ab i : BM (a i) := (((fb i).cp measurable_snd).mul us).ig μ
  have bb j : BM (b j) := (((gb j).cp measurable_snd).mul hu).ig ν
  have cb i j := (((fb i).cp measurable_fst).mul ((gb j).cp measurable_snd)).mul hu
  --> cb : ∀ (i : I) (j : J), BM fun x => f i x.1 * g j x.2 * u x
  have ca i j : ∫ y, g j y*a i y ∂ν = c i j := by
    simp only [a,c]; rw [integral_prod_symm _ (cb i j).int]; simp only [← integral_const_mul]; congr! 4; /-> x✝¹ : Y;  x✝ : X  ⊢ g j x✝¹ * (f i x✝ * u (x✝, x✝¹)) = f i x✝ * g j x✝¹ * u (x✝, x✝¹) -/ ring
  have cb' i j : ∫ x, f i x*b j x ∂μ = c i j := by
    simp only [b,c]; rw [integral_prod _ (cb i j).int]; /-> ⊢ ∫ (x : X), f i x * ∫ (y : Y), g j y * u (x, y) ∂ν ∂μ = ∫ (x : X), ∫ (y : Y), f i (x, y).1 * g j (x, y).2 * u (x, y) ∂ν ∂μ -/ simp only [← integral_const_mul,mul_assoc]
  have n1 : BM fun y => ∫ x, u (x,y)^2 ∂μ := us.sq.ig μ
  have n2 : BM fun x => ∫ y, u (x,y)^2 ∂ν := hu.sq.ig ν
  let r (z:X×Y) := u z-∑ i, a i z.2*f i z.1
  have rb : BM r := hu.sub (BM.sum _ fun i => ((ab i).cp measurable_snd).mul ((fb i).cp measurable_fst))
  have r1 y : ∫ x, r (x,y)^2 ∂μ = ∫ x, u (x,y)^2 ∂μ-∑ i, a i y^2 := hf.res (hu.cp measurable_prodMk_right)
  have r2 j x : ∫ y, g j y*r (x,y) ∂ν = b j x-∑ i, c i j*f i x := by
    have : BM fun y=>u (x,y) := hu.cp measurable_prodMk_left
    simp only [r,mul_sub]; rw [integral_sub ((gb j).mul this).int (by bm)]
    --> ⊢ ∫ (a : Y), g j a * u (x, a) ∂ν - ∫ (a_1 : Y), g j a_1 * ∑ x_1, a x_1 a_1 * f x_1 x ∂ν = b j x - ∑ i, c i j * f i x
    simp only [mul_sum,←mul_assoc]; rw [integral_finset_sum _ (by bm)]; /-> ⊢ ∫ (a : Y), g j a * u (x, a) ∂ν - ∑ i, ∫ (a_1 : Y), g j a_1 * a i a_1 * f i x ∂ν = b j x - ∑ i, c i j * f i x -/ simp only [integral_mul_const,ca,b]
  have r3 j := hf.res (bb j)
  --> r3 : ∀ (j : J), ∫ (x : X), (b j x - ∑ i, (∫ (y : X), f i y * b j y ∂μ) * f i x) ^ 2 ∂μ = ∫ (x : X), b j x ^ 2 ∂μ - ∑ i, (∫ (y : X), f i y * b j y ∂μ) ^ 2
  simp only [cb'] at r3
  --> r3 : ∀ (j : J), ∫ (x : X), (b j x - ∑ x_1, c x_1 j * f x_1 x) ^ 2 ∂μ = ∫ (x : X), b j x ^ 2 ∂μ - ∑ x, c x j ^ 2
  have k : ∫ x, ∑ j, (b j x-∑ i, c i j*f i x)^2 ∂μ ≤ ∫ z, r z^2 ∂μ.prod ν := by
    rw [integral_prod _ rb.sq.int]
    --> ⊢ ∫ (x : X), ∑ j, (b j x - ∑ i, c i j * f i x) ^ 2 ∂μ ≤ ∫ (x : X), ∫ (y : Y), r (x, y) ^ 2 ∂ν ∂μ
    refine integral_mono (by bm) (rb.sq.ig ν).int fun x => ?_
    --> x : X  ⊢ ∑ j, (b j x - ∑ i, c i j * f i x) ^ 2 ≤ ∫ (y : Y), r (x, y) ^ 2 ∂ν
    simpa only [r2] using hg.bes (rb.cp (measurable_prodMk_left (x:=x)))
  rw [integral_prod_symm _ rb.sq.int,integral_finset_sum _ (by bm)] at k
  --> k : ∑ i, ∫ (a : X), (b i a - ∑ i_1, c i_1 i * f i_1 a) ^ 2 ∂μ ≤ ∫ (y : Y), ∫ (x : X), r (x, y) ^ 2 ∂μ ∂ν
  simp only [r1,r3] at k
  --> k : ∑ x, (∫ (x_1 : X), b x x_1 ^ 2 ∂μ - ∑ x_1, c x_1 x ^ 2) ≤ ∫ (y : Y), ∫ (x : X), u (x, y) ^ 2 ∂μ - ∑ i, a i y ^ 2 ∂ν
  rw [integral_sub n1.int (by bm),integral_finset_sum _ (by bm),← integral_prod_symm _ hu.sq.int] at k
  --> k : … ≤ ∫ (z : X × Y), u z ^ 2 ∂μ.prod ν - ∑ i, ∫ (a_1 : Y), a i a_1 ^ 2 ∂ν
  change _+∑ k:I×J, (e k.1+d k.2-E)*c k.1 k.2^2 ≤ ∫ y, (E*∫ x, u (x,y)^2 ∂μ+∑ i,(e i-E)*a i y^2) ∂ν+∫ x, (E*∫ y, u (x,y)^2 ∂ν+∑ j,(d j-E)*b j x^2) ∂μ
  --> ⊢ E * ∫ (x : X × Y), u x ^ 2 ∂μ.prod ν + ∑ k, (e k.1 + d k.2 - E) * c k.1 k.2 ^ 2 ≤ ∫ (y : Y), E * ∫ (x : X), u (x, y) ^ 2 ∂μ + ∑ i, (e i - E) * a i y ^ 2 ∂ν + ∫ (x : X), E * ∫ (y : Y), u (x, y) ^ 2 ∂ν + ∑ j, (d j - E) * b j x ^ 2 ∂μ
  rw [integral_add (n1.int.const_mul _) (by bm),integral_add (n2.int.const_mul _) (by bm),isum _ _ (by bm),isum _ _ (by bm),integral_const_mul,integral_const_mul,← integral_prod_symm _ hu.sq.int,← integral_prod _ hu.sq.int]
  --> ⊢ … ≤ E * ∫ (z : X × Y), u z ^ 2 ∂μ.prod ν + ∑ i, (e i - E) * ∫ (x : Y), a i x ^ 2 ∂ν + (E * ∫ (z : X × Y), u z ^ 2 ∂μ.prod ν + ∑ i, (d i - E) * ∫ (x : X), b i x ^ 2 ∂μ)
  have k1 := sum_le_sum (s:=univ) fun i _ => mul_le_mul_of_nonneg_left (hg.bes (ab i)) (he i)
  --> k1 : ∑ i, e i * ∑ i_1, (∫ (y : Y), g i_1 y * a i y ∂ν) ^ 2 ≤ ∑ i, e i * ∫ (x : Y), a i x ^ 2 ∂ν
  have k2 := sum_le_sum (s:=univ) fun i _ => mul_le_mul_of_nonneg_left (hf.bes (bb i)) (hd i)
  --> k2 : ∑ i, d i * ∑ i_1, (∫ (y : X), f i_1 y * b i y ∂μ) ^ 2 ≤ ∑ i, d i * ∫ (x : X), b i x ^ 2 ∂μ
  simp only [ca,cb',mul_sum] at k1 k2
  --> k1 : ∑ x, ∑ i, e x * c x i ^ 2 ≤ ∑ i, e i * ∫ (x : Y), a i x ^ 2 ∂ν
  --> k2 : ∑ x, ∑ i, d x * c i x ^ 2 ≤ ∑ i, d i * ∫ (x : X), b i x ^ 2 ∂μ
  rw [sum_comm] at k2
  --> k2 : ∑ y, ∑ x, d x * c y x ^ 2 ≤ ∑ i, d i * ∫ (x : X), b i x ^ 2 ∂μ
  rw [sum_sub_distrib,sum_comm] at k
  --> k : ∑ x, ∫ (x_1 : X), b x x_1 ^ 2 ∂μ - ∑ y, ∑ x, c y x ^ 2 ≤ …
  have k := mul_le_mul_of_nonneg_left k hE
  --> k : E * (∑ x, ∫ (x_1 : X), b x x_1 ^ 2 ∂μ - ∑ y, ∑ x, c y x ^ 2) ≤ E * (∫ (z : X × Y), u z ^ 2 ∂μ.prod ν - ∑ i, ∫ (a_1 : Y), a i a_1 ^ 2 ∂ν)
  simp only [Fintype.sum_prod_type,sub_mul,add_mul,sum_add_distrib,sum_sub_distrib,mul_sub,mul_sum] at k ⊢
  --> k : ∑ i, E * ∫ (x : X), b i x ^ 2 ∂μ - ∑ x, ∑ i, E * c x i ^ 2 ≤ E * ∫ (z : X × Y), u z ^ 2 ∂μ.prod ν - ∑ i, E * ∫ (a_1 : Y), a i a_1 ^ 2 ∂ν
  --> ⊢ … + (∑ x, ∑ x_1, e x * c x x_1 ^ 2 + ∑ x, ∑ x_1, d x_1 * c x x_1 ^ 2 - ∑ x, ∑ x_1, E * c x x_1 ^ 2) ≤ E * ∫ (x : X × Y), u x ^ 2 ∂μ.prod ν + (∑ x, e x * ∫ (x_1 : Y), a x x_1 ^ 2 ∂ν - ∑ x, E * ∫ (x_1 : Y), a x x_1 ^ 2 ∂ν) + (E * ∫ (x : X × Y), u x ^ 2 ∂μ.prod ν + (∑ x, d x * ∫ (x_1 : X), b x x_1 ^ 2 ∂μ - ∑ x, E * ∫ (x_1 : X), b x x_1 ^ 2 ∂μ))
  linarith
def TP {N : ℕ} (f : I → X → ℝ) (n : Fin N → I) (x : Fin N → X) : ℝ := ∏ i, f (n i) (x i)
lemma ONpi {N : ℕ} {m : Fin N → Measure X} [∀ i, SigmaFinite (m i)] {f : Fin N → I → X → ℝ} (h : ∀ i, ON (m i) (f i)) :
    ON (Measure.pi m) fun (n : Fin N → I) x => ∏ i, f i (n i) (x i) := by
  constructor
  --> ⊢ ∀ (i : Fin N → I), BM fun x => ∏ i_1, f i_1 (i i_1) (x i_1)
  · intro n
    --> n : Fin N → I  ⊢ BM fun x => ∏ i, f i (n i) (x i)
    have := prod_induction (s:=univ) (fun i (x:Fin N→X) => f i (n i) (x i)) BM (fun _ _ a b=>a.mul b) (BM.const 1) fun i _ => ((h i).b _).cp (measurable_pi_apply i)
    --> this : BM (∏ x, fun x_1 => f x (n x) (x_1 x))
    rwa [prod_fn] at this
  --> ⊢ ∀ (i j : Fin N → I), ∫ (x : Fin N → X), (∏ i_1, f i_1 (i i_1) (x i_1)) * ∏ i, f i (j i) (x i) ∂Measure.pi m = if i = j then 1 else 0
  · intro n k
    --> n k : Fin N → I
    --> ⊢ ∫ (x : Fin N → X), (∏ i, f i (n i) (x i)) * ∏ i, f i (k i) (x i) ∂Measure.pi m = if n = k then 1 else 0
    simp only [← prod_mul_distrib]
    --> ⊢ ∫ (x : Fin N → X), ∏ x_1, f x_1 (n x_1) (x x_1) * f x_1 (k x_1) (x x_1) ∂Measure.pi m = if n = k then 1 else 0
    rw [integral_fintype_prod_eq_prod (fun i x=>f i (n i) x*f i (k i) x)]
    --> ⊢ ∏ i, ∫ (x : X), f i (n i) x * f i (k i) x ∂m i = if n = k then 1 else 0
    simp only [(h _).o]
    --> ⊢ (∏ x, if n x = k x then 1 else 0) = if n = k then 1 else 0
    split_ifs with e
    --> e : n = k  ⊢ (∏ x, if n x = k x then 1 else 0) = 1
    · simp [e]
    --> e : ¬n = k  ⊢ (∏ x, if n x = k x then 1 else 0) = 0
    · obtain ⟨i,e⟩:=Function.ne_iff.1 e; /-> i : Fin N;  e : n i ≠ k i -/ exact prod_eq_zero (mem_univ i) (if_neg e)
lemma insMP {N : ℕ} (m : Fin (N+1) → Measure X) [∀ i, SigmaFinite (m i)] (i) :
    MeasurePreserving (fun z : X × (Fin N → X) => (Fin.insertNth i z.1 z.2 : Fin (N+1) → X)) ((m i).prod (.pi fun j=>m (i.succAbove j))) (.pi m) := (measurePreserving_piFinSuccAbove m i).symm
lemma insI {N : ℕ} (m : Fin (N+1) → Measure X) [∀ i, SigmaFinite (m i)] (i) (u : (Fin (N+1) → X) → ℝ) :
    ∫ x, u x ∂.pi m = ∫ z, u (Fin.insertNth i z.1 z.2) ∂(m i).prod (.pi fun j=>m (i.succAbove j)) := ((measurePreserving_piFinSuccAbove m i).symm.integral_comp' u).symm
lemma tensN {E : ℝ} (hE : 0≤ E) (N : ℕ) (m : Fin N → Measure X) [∀ i, IsFiniteMeasure (m i)] (f : Fin N → I → X → ℝ) (h : ∀ i, ON (m i) (f i))
    (e : Fin N → I → ℝ) (he : ∀ i k, 0≤ e i k) (u : (Fin N → X) → ℝ) (hu : BM u) (G : Fin N → (Fin N → X) → ℝ) (hG : ∀ i, BM (G i))
    (H : ∀ i x, LF (m i) (f i) (e i) E (fun y=>u (Function.update x i y)) ≤ ∫ y, G i (Function.update x i y) ∂m i) :
    LF (.pi m) (fun (n : Fin N → I) x => ∏ i, f i (n i) (x i)) (fun n=>∑ i, e i (n i)) E u ≤ ∑ i, ∫ x, G i x ∂.pi m := by
  induction N with
  --> m : Fin 0 → Measure X;  f : Fin 0 → I → X → ℝ;  h : ∀ (i : Fin 0), ON (m i) (f i);  e : Fin 0 → I → ℝ
  --> he : ∀ (i : Fin 0) (k : I), 0 ≤ e i k;  u : (Fin 0 → X) → ℝ;  G : Fin 0 → (Fin 0 → X) → ℝ
  --> hG : ∀ (i : Fin 0), BM (G i);  H : ∀ (i : Fin 0) (x : Fin 0 → X), …
  --> ⊢ … ≤ ∑ i, ∫ (x : Fin 0 → X), G i x ∂Measure.pi m
  | zero => simp [LF,integral_unique,Measure.real]
  | succ N ih =>
    --> m : Fin (N + 1) → Measure X;  f : Fin (N + 1) → I → X → ℝ;  h : ∀ (i : Fin (N + 1)), ON (m i) (f i)
    --> e : Fin (N + 1) → I → ℝ;  he : ∀ (i : Fin (N + 1)) (k : I), 0 ≤ e i k;  u : (Fin (N + 1) → X) → ℝ
    --> G : Fin (N + 1) → (Fin (N + 1) → X) → ℝ;  hG : ∀ (i : Fin (N + 1)), BM (G i)
    --> H : ∀ (i : Fin (N + 1)) (x : Fin (N + 1) → X), …
    --> ⊢ … ≤ ∑ i, ∫ (x : Fin (N + 1) → X), G i x ∂Measure.pi m
    have M := (insMP m 0).measurable
    --> M : Measurable fun z => Fin.insertNth 0 z.1 z.2
    simp only [Fin.insertNth_zero'] at M
    --> M : Measurable fun z => Fin.cons z.1 z.2
    have Q (u : (Fin (N+1) → X) → ℝ) : ∫ x, u x ∂.pi m = ∫ z, u (Fin.cons z.1 z.2) ∂(m 0).prod (.pi fun j:Fin N=>m j.succ) := by simpa using insI m 0 u
    have o := ONpi fun i:Fin N=>h i.succ
    --> o : ON (Measure.pi fun i => m i.succ) fun n x => ∏ i, f i.succ (n i) (x i)
    have t := tens (h 0) o (e 0) (fun n=>∑ i:Fin N, e i.succ (n i)) (he 0) (fun _=>sum_nonneg fun _ _=>he _ _) hE (hu.cp M)
    refine le_trans (le_of_eq ?_) (t.trans ?_)
    --> ⊢ … = LF ((m 0).prod (Measure.pi fun i => m i.succ)) (fun k z => f 0 k.1 z.1 * ∏ i, f i.succ (k.2 i) (z.2 i)) (fun k => e 0 k.1 + ∑ i, e i.succ (k.2 i)) E fun y => u (Fin.cons y.1 y.2)
    · simp only [LF,Q]
      rw [← (Fin.consEquiv fun _=>I).sum_comp]
      simp [Fin.consEquiv,Fin.sum_univ_succ,Fin.prod_univ_succ]
    --> ⊢ (∫ (y : Fin N → X), LF (m 0) (f 0) (e 0) E fun x => u (Fin.cons (x, y).1 (x, y).2) ∂Measure.pi fun i => m i.succ) + ∫ (x : X), LF (Measure.pi fun i => m i.succ) (fun n x => ∏ i, f i.succ (n i) (x i)) (fun n => ∑ i, e i.succ (n i)) E fun y => u (Fin.cons (x, y).1 (x, y).2) ∂m 0 ≤ …
    rw [Fin.sum_univ_succ]; simp only [Q]
    --> ⊢ (∫ (y : Fin N → X), LF (m 0) (f 0) (e 0) E fun x => u (Fin.cons x y) ∂Measure.pi fun i => m i.succ) + ∫ (x : X), LF (Measure.pi fun i => m i.succ) … (fun n => ∑ i, e i.succ (n i)) E fun y => u (Fin.cons x y) ∂m 0 ≤ ∫ (z : X × (Fin N → X)), G 0 (Fin.cons z.1 z.2) ∂(m 0).prod (Measure.pi fun i => m i.succ) + ∑ x, ∫ (z : X × (Fin N → X)), G x.succ (Fin.cons z.1 z.2) ∂(m 0).prod (Measure.pi fun i => m i.succ)
    have B i := (hG i).cp M
    --> B : ∀ (i : Fin (N + 1)), BM fun y => G i (Fin.cons y.1 y.2)
    apply add_le_add
    --> ⊢ (∫ (y : Fin N → X), LF (m 0) (f 0) (e 0) E fun x => u (Fin.cons x y) ∂Measure.pi fun i => m i.succ) ≤ ∫ (z : X × (Fin N → X)), G 0 (Fin.cons z.1 z.2) ∂(m 0).prod (Measure.pi fun i => m i.succ)
    · rw [integral_prod_symm _ (B 0).int]
      --> ⊢ … ≤ ∫ (y : Fin N → X), ∫ (x : X), G 0 (Fin.cons (x, y).1 (x, y).2) ∂m 0 ∂Measure.pi fun i => m i.succ
      refine integral_mono (LFb (h 0).b _ _ ((hu.cp M).cp measurable_swap)).int (((B 0).cp measurable_swap).ig _).int fun y=>?_
      --> y : Fin N → X
      --> ⊢ (LF (m 0) (f 0) (e 0) E fun x => u (Fin.cons x y)) ≤ ∫ (x : X), G 0 (Fin.cons (x, y).1 (x, y).2) ∂m 0
      rcases isEmpty_or_nonempty X with k|⟨⟨x⟩⟩
      --> k : IsEmpty X
      · simp [LF,integral_of_isEmpty]
      --> x : X
      simpa using H 0 (Fin.cons x y)
    --> ⊢ ∫ (x : X), LF (Measure.pi fun i => m i.succ) (fun n x => ∏ i, f i.succ (n i) (x i)) (fun n => ∑ i, e i.succ (n i)) E fun y => u (Fin.cons x y) ∂m 0 ≤ ∑ x, ∫ (z : X × (Fin N → X)), G x.succ (Fin.cons z.1 z.2) ∂(m 0).prod (Measure.pi fun i => m i.succ)
    · simp only [integral_prod _ (B _).int]
      --> ⊢ … ≤ ∑ x, ∫ (x_1 : X), ∫ (y : Fin N → X), G x.succ (Fin.cons x_1 y) ∂Measure.pi fun i => m i.succ ∂m 0
      rw [← integral_finset_sum _ fun (i:Fin N) _=>((B i.succ).ig _).int]
      --> ⊢ … ≤ ∫ (a : X), ∑ i, ∫ (y : Fin N → X), G i.succ (Fin.cons (a, y).1 (a, y).2) ∂Measure.pi fun i => m i.succ ∂m 0
      refine integral_mono (LFb o.b _ _ (hu.cp M)).int (BM.sum _ fun i:Fin N=>(B i.succ).ig _).int fun x=>?_
      --> x : X
      --> ⊢ (LF (Measure.pi fun i => m i.succ) … (fun n => ∑ i, e i.succ (n i)) E fun y => u (Fin.cons x y)) ≤ ∑ i, ∫ (y : Fin N → X), G i.succ (Fin.cons (x, y).1 (x, y).2) ∂Measure.pi fun i => m i.succ
      refine ih (fun i=>m i.succ) (fun i=>f i.succ) (fun i=>h _) (fun i=>e i.succ) (fun i=>he _) _ ((hu.cp M).cp measurable_prodMk_left) _ (fun i=>(B i.succ).cp measurable_prodMk_left) fun i y=>?_
      --> i : Fin N;  y : Fin N → X
      --> ⊢ (LF (m i.succ) (f i.succ) (e i.succ) E fun y_1 => u (Fin.cons (x, Function.update y i y_1).1 (x, Function.update y i y_1).2)) ≤ ∫ (y_1 : X), G i.succ (Fin.cons (x, Function.update y i y_1).1 (x, Function.update y i y_1).2) ∂m i.succ
      simpa only [Fin.cons_update] using H i.succ (Fin.cons x y)
lemma jens {F : ℝ → ℝ} (hF : ConvexOn ℝ Set.univ F) (w t : I → ℝ) (E : ℝ) (h : ∀ i, 0≤ w i) (k : ∑ i,w i≤ 1) :
    F (E+∑ i,(t i-E)*w i) ≤ (1-∑ i,w i)*F E+∑ i,w i*F (t i) := by
  have := hF.map_sum_le (t:=univ) (w:=fun o:Option I=>o.elim (1-∑ i,w i) w) (p:=fun o=>o.elim E t) (by rintro (_|i) _ <;> simp [h,k]) (by simp) (by simp)
  --> this : F (∑ i, i.elim (1 - ∑ i, w i) w • i.elim E t) ≤ ∑ i, i.elim (1 - ∑ i, w i) w • F (i.elim E t)
  simp only [Fintype.sum_option,Option.elim,smul_eq_mul] at this
  --> this : F ((1 - ∑ i, w i) * E + ∑ x, w x * t x) ≤ (1 - ∑ i, w i) * F E + ∑ x, w x * F (t x)
  refine le_trans (le_of_eq (congrArg F ?_)) this
  --> ⊢ E + ∑ i, (t i - E) * w i = (1 - ∑ i, w i) * E + ∑ x, w x * t x
  simp only [sub_mul,sum_sub_distrib,←mul_sum,mul_comm (t _)]; /-> ⊢ E + (∑ x, w x * t x - E * ∑ i, w i) = 1 * E - (∑ i, w i) * E + ∑ x, w x * t x -/ ring
lemma diag (h : ∀ i, BM (f i)) (c : I → ℝ) : ∃ (n:ℕ) (p : Fin n → X → ℝ), n ≤ Fintype.card I ∧ ON μ p ∧ ∀ u, BM u →
    ∑ i,c i*(∫ x,f i x*u x ∂μ)^2 = ∑ k,(∑ i,c i*(∫ x,f i x*p k x ∂μ)^2)*(∫ x,p k x*u x ∂μ)^2 := by
  have ml {u : X → ℝ} (h : BM u) : MemLp u 2 μ := h.2.elim fun C k=>.of_bound h.1.aestronglyMeasurable C (.of_forall k)
  have ip {u v : X → ℝ} (a : BM u) (b : BM v) : ∫ x,u x*v x ∂μ = inner ℝ (ml a).toLp (ml b).toLp := by
    rw [L2.inner_def]; apply integral_congr_ae
    --> ⊢ (fun a => u a * v a) =ᵐ[μ] fun a_1 => inner ℝ (↑↑(MemLp.toLp u ⋯) a_1) (↑↑(MemLp.toLp v ⋯) a_1)
    filter_upwards [(ml a).coeFn_toLp,(ml b).coeFn_toLp] with x p q
    --> x : X;  p : ↑↑(MemLp.toLp u ⋯) x = u x;  q : ↑↑(MemLp.toLp v ⋯) x = v x
    --> ⊢ u x * v x = inner ℝ (↑↑(MemLp.toLp u ⋯) x) (↑↑(MemLp.toLp v ⋯) x)
    simp [p,q,mul_comm]
  let v i := (ml (h i)).toLp
  let V := Submodule.span ℝ (Set.range v)
  have : FiniteDimensional ℝ V := FiniteDimensional.span_of_finite _ (Set.finite_range _)
  let w i : V := ⟨v i,Submodule.subset_span ⟨i,rfl⟩⟩
  let T : V →ₗ[ℝ] V := ∑ i,c i • (innerₛₗ ℝ (w i)).smulRight (w i)
  have Te (x y:V) : inner ℝ (T x) y = ∑ i,c i*(inner ℝ (w i) x*inner ℝ (w i) y) := by
    simp [T,sum_inner,inner_smul_left]
  have Ts : T.IsSymmetric := fun x y=>by rw [real_inner_comm (T y),Te,Te]; /-> x y : ↥V  ⊢ ∑ i, c i * (inner ℝ (w i) x * inner ℝ (w i) y) = ∑ i, c i * (inner ℝ (w i) y * inner ℝ (w i) x) -/ simp only [mul_comm]
  let b := Ts.eigenvectorBasis rfl
  choose a ha using fun k=>(Submodule.mem_span_range_iff_exists_fun ℝ).1 (b k).2
  --> a : Fin (Module.finrank ℝ ↥V) → I → ℝ
  --> ha : ∀ (k : Fin (Module.finrank ℝ ↥V)), ∑ i, a k i • v i = ↑(b k)
  let p k x := ∑ i,a k i*f i x
  have pb k : BM (p k) := by fun_prop
  have pi k {u} (hu:BM u) : ∫ x,p k x*u x ∂μ = inner ℝ (b k).1 (ml hu).toLp := by
    simp only [mul_comm (p k _)]; rw [lin h hu,←ha,sum_inner]; /-> ⊢ ∑ i, a k i * ∫ (x : X), f i x * u x ∂μ = ∑ i, inner ℝ (a k i • v i) (MemLp.toLp u ⋯) -/ simp only [real_inner_smul_left,ip (h _) hu,v]
  have fp i k : ∫ x,f i x*p k x ∂μ = inner ℝ (w i) (b k) := by
    simp only [mul_comm (f i _)]; rw [pi k (h i),real_inner_comm]; /-> ⊢ inner ℝ (MemLp.toLp (f i) ⋯) ↑(b k) = inner ℝ (w i) (b k) -/ rfl
  refine ⟨_,p,finrank_range_le_card v,⟨pb,fun k l=>?_⟩,fun u hu=>?_⟩
  --> k l : Fin (Module.finrank ℝ ↥V)  ⊢ ∫ (x : X), p k x * p l x ∂μ = if k = l then 1 else 0
  · have o := orthonormal_iff_ite.1 b.orthonormal l k
    --> o : inner ℝ (b l) (b k) = if l = k then 1 else 0
    rw [Submodule.coe_inner,←ha l,sum_inner] at o
    --> o : ∑ i, inner ℝ (a l i • v i) ↑(b k) = if l = k then 1 else 0
    rw [lin h (pb k)]; simp only [fp]; simp only [real_inner_smul_left] at o
    --> o : ∑ x, a l x * inner ℝ (v x) ↑(b k) = if l = k then 1 else 0
    --> ⊢ ∑ x, a l x * inner ℝ (w x) (b k) = if k = l then 1 else 0
    refine o.trans ?_; /-> ⊢ (if l = k then 1 else 0) = if k = l then 1 else 0 -/ simp [eq_comm]
  --> u : X → ℝ;  hu : BM u
  let z : V := V.orthogonalProjection (ml hu).toLp
  have hz (x:V) : inner ℝ x.1 (ml hu).toLp = inner ℝ x z := by symm; /-> ⊢ inner ℝ x z = inner ℝ (↑x) (MemLp.toLp u ⋯) -/ apply Submodule.inner_orthogonalProjection_eq_of_mem_left
  have fz i : ∫ x,f i x*u x ∂μ = inner ℝ (w i) z := (ip (h i) hu).trans (hz (w i))
  simp only [fp,fz,pi _ hu,hz,sq,←Te]
  --> ⊢ inner ℝ (T z) z = ∑ x, inner ℝ (T (b x)) (b x) * (inner ℝ (b x) z * inner ℝ (b x) z)
  rw [← b.sum_inner_mul_inner]
  --> ⊢ ∑ i, inner ℝ (T z) (b i) * inner ℝ (b i) z = …
  refine sum_congr rfl fun k _=>?_
  --> k : Fin (Module.finrank ℝ ↥V);  x✝ : k ∈ univ
  --> ⊢ inner ℝ (T z) (b k) * inner ℝ (b k) z = inner ℝ (T (b k)) (b k) * (inner ℝ (b k) z * inner ℝ (b k) z)
  have e : T (b k)=Ts.eigenvalues rfl k • b k := Ts.apply_eigenvectorBasis rfl k
  rw [Ts z,e,real_inner_smul_left (b k),real_inner_smul_right z,b.inner_eq_one,real_inner_comm z]; /-> ⊢ Ts.eigenvalues ⋯ k * inner ℝ z (b k) * inner ℝ z (b k) = Ts.eigenvalues ⋯ k * 1 * (inner ℝ z (b k) * inner ℝ z (b k)) -/ ring
lemma spec {g : J → X → ℝ} (hf : ON μ f) (hg : ON μ g) (t : I → ℝ) (l : J → ℝ) {E : ℝ} (hE : 0≤ E) (ht : ∀ i,0≤ t i) (hl : ∀ j,l j≤ 1000)
    {F : ℝ → ℝ} (c : ConvexOn ℝ Set.univ F) (an : Antitone F) (F0 : ∀ x,0≤ F x) :
    ∃ (n:ℕ) (p:Fin n→X→ℝ) (e:Fin n→ℝ), ON μ p ∧ (∀ k,0≤ e k) ∧ ∑ k,F (e k-1000) ≤ (Fintype.card I+Fintype.card J)*F E+∑ i,F (t i)+∑ j,F (-l j) ∧
    ∀ u, BM u → LF μ p e (E+1000) u = LF μ f t E u+1000*∫ x,u x^2 ∂μ-∑ j,l j*(∫ x,g j x*u x ∂μ)^2 := by
  obtain ⟨n,p,hn,hp,H⟩ := diag (μ:=μ) (f:=Sum.elim f g) (Sum.rec hf.b hg.b) (Sum.elim (fun i=>t i-E) fun j=>-l j)
  --> n : ℕ;  p : Fin n → X → ℝ;  hn : n ≤ Fintype.card (I ⊕ J);  hp : ON μ p
  --> H : ∀ (u : X → ℝ), BM u → ∑ i, Sum.elim (fun i => t i - E) (fun j => -l j) i * (∫ (x : X), Sum.elim f g i x * u x ∂μ) ^ 2 = ∑ k, (∑ i, Sum.elim (fun i => t i - E) (fun j => -l j) i * (∫ (x : X), Sum.elim f g i x * p k x ∂μ) ^ 2) * (∫ (x : X), p k x * u x ∂μ) ^ 2
  have n1 {K:Type} {q:K→X→ℝ} (h:ON μ q) k : ∫ x,q k x^2 ∂μ=1 := by simp [sq,h.o]
  let v k i := (∫ x,f i x*p k x ∂μ)^2
  let w k j := (∫ x,g j x*p k x ∂μ)^2
  have v1 k : ∑ i,v k i≤ 1 := (hf.bes (hp.b k)).trans (n1 hp k).le
  have w1 k : ∑ i,w k i≤ 1 := (hg.bes (hp.b k)).trans (n1 hp k).le
  have v2 i : ∑ k,v k i≤ 1 := by simpa only [v,n1 hf,mul_comm] using hp.bes (hf.b i)
  have w2 i : ∑ k,w k i≤ 1 := by simpa only [w,n1 hg,mul_comm] using hp.bes (hg.b i)
  have v0 k i : 0≤ v k i := sq_nonneg _
  have w0 k i : 0≤ w k i := sq_nonneg _
  let a k := E+∑ i,(t i-E)*v k i
  have a0 k : 0≤ a k := by
    simp only [a,sub_mul,sum_sub_distrib,←mul_sum]
    --> ⊢ 0 ≤ E + (∑ x, t x * v k x - E * ∑ i, v k i)
    nlinarith [v1 k,sum_nonneg (s:=univ) fun i _=>mul_nonneg (ht i) (v0 k i)]
  refine ⟨n,p,fun k=>a k-∑ j,l j*w k j+1000,hp,fun k=>?_,?_,fun u hu=>?_⟩
  --> k : Fin n  ⊢ 0 ≤ (fun k => a k - ∑ j, l j * w k j + 1000) k
  · have := sum_le_sum (s:=univ) fun j _=>mul_le_mul_of_nonneg_right (hl j) (w0 k j)
    --> this : ∑ i, l i * w k i ≤ ∑ i, 1000 * w k i
    rw [←mul_sum] at this; /-> this : ∑ i, l i * w k i ≤ 1000 * ∑ i, w k i -/ linarith [a0 k,w1 k]
  --> ⊢ ∑ k, F ((fun k => a k - ∑ j, l j * w k j + 1000) k - 1000) ≤ …
  · have K k : F (a k-∑ j,l j*w k j+1000-1000) ≤ F E+∑ i,v k i*F (t i)+∑ j,w k j*F (-l j) := by
      have A : F (a k) ≤ _ := jens c (v k) t E (v0 k) (v1 k)
      --> A : F (a k) ≤ (1 - ∑ i, v k i) * F E + ∑ i, v k i * F (t i)
      have B := jens c (w k) (fun j=>a k-l j) (a k) (w0 k) (w1 k)
      --> B : F (a k + ∑ i, (a k - l i - a k) * w k i) ≤ (1 - ∑ i, w k i) * F (a k) + ∑ i, w k i * F (a k - l i)
      simp only [sub_sub_cancel_left,neg_mul,sum_neg_distrib,←sub_eq_add_neg] at B
      --> B : F (a k - ∑ x, l x * w k x) ≤ (1 - ∑ i, w k i) * F (a k) + ∑ i, w k i * F (a k - l i)
      have C := sum_le_sum (s:=univ) fun j _=>mul_le_mul_of_nonneg_left (an (show -l j≤ a k-l j by linarith [a0 k])) (w0 k j)
      --> C : ∑ i, w k i * F (a k - l i) ≤ ∑ i, w k i * F (-l i)
      rw [add_sub_cancel_right]
      --> ⊢ F (a k - ∑ j, l j * w k j) ≤ F E + ∑ i, v k i * F (t i) + ∑ j, w k j * F (-l j)
      linarith [mul_nonneg (sum_nonneg (s:=univ) fun i _=>v0 k i) (F0 E),mul_nonneg (sum_nonneg (s:=univ) fun i _=>w0 k i) (F0 (a k))]
    refine (sum_le_sum fun k _=>K k).trans ?_
    --> ⊢ ∑ i, (F E + ∑ i_1, v i i_1 * F (t i_1) + ∑ j, w i j * F (-l j)) ≤ …
    simp only [sum_add_distrib]
    --> ⊢ ∑ x, F E + ∑ x, ∑ i, v x i * F (t i) + ∑ x, ∑ j, w x j * F (-l j) ≤ …
    refine add_le_add (add_le_add ?_ ?_) ?_
    --> ⊢ ∑ x, F E ≤ (↑(Fintype.card I) + ↑(Fintype.card J)) * F E
    · simp at hn ⊢; /-> hn : n ≤ Fintype.card I + Fintype.card J  ⊢ ↑n * F E ≤ (↑(Fintype.card I) + ↑(Fintype.card J)) * F E -/ exact mul_le_mul_of_nonneg_right (mod_cast hn) (F0 _)
    --> ⊢ ∑ x, ∑ i, v x i * F (t i) ≤ ∑ i, F (t i)
    · rw [sum_comm]; simp only [←sum_mul]; /-> ⊢ ∑ x, (∑ i, v i x) * F (t x) ≤ ∑ i, F (t i) -/ exact sum_le_sum fun i _=>mul_le_of_le_one_left (F0 _) (v2 i)
    --> ⊢ ∑ x, ∑ j, w x j * F (-l j) ≤ ∑ j, F (-l j)
    · rw [sum_comm]; simp only [←sum_mul]; /-> ⊢ ∑ x, (∑ i, w i x) * F (-l x) ≤ ∑ j, F (-l j) -/ exact sum_le_sum fun i _=>mul_le_of_le_one_left (F0 _) (w2 i)
  --> u : X → ℝ;  hu : BM u  ⊢ LF μ p (fun k => a k - ∑ j, l j * w k j + 1000) (E + 1000) u = …
  · have := H u hu
    --> this : ∑ i, Sum.elim (fun i => t i - E) (fun j => -l j) i * (∫ (x : X), Sum.elim f g i x * u x ∂μ) ^ 2 = ∑ k, (∑ i, Sum.elim (fun i => t i - E) (fun j => -l j) i * (∫ (x : X), Sum.elim f g i x * p k x ∂μ) ^ 2) * (∫ (x : X), p k x * u x ∂μ) ^ 2
    simp only [Fintype.sum_sum_type,Sum.elim_inl,Sum.elim_inr,neg_mul,sum_neg_distrib] at this
    --> this : ∑ a₁, (t a₁ - E) * (∫ (x : X), f a₁ x * u x ∂μ) ^ 2 + -∑ x, l x * (∫ (x_1 : X), g x x_1 * u x_1 ∂μ) ^ 2 = ∑ x, (∑ a₁, (t a₁ - E) * (∫ (x_1 : X), f a₁ x_1 * p x x_1 ∂μ) ^ 2 + -∑ x_1, l x_1 * (∫ (x_2 : X), g x_1 x_2 * p x x_2 ∂μ) ^ 2) * (∫ (x_1 : X), p x x_1 * u x_1 ∂μ) ^ 2
    have e (x y:ℝ) : E+x-y+1000-(E+1000)=x+ -y := by ring
    simp only [LF,a,e,v,w]; /-> ⊢ (E + 1000) * ∫ (x : X), u x ^ 2 ∂μ + ∑ x, (∑ x_1, (t x_1 - E) * (∫ (x_2 : X), f x_1 x_2 * p x x_2 ∂μ) ^ 2 + -∑ x_1, l x_1 * (∫ (x_2 : X), g x_1 x_2 * p x x_2 ∂μ) ^ 2) * (∫ (x_1 : X), p x x_1 * u x_1 ∂μ) ^ 2 = E * ∫ (x : X), u x ^ 2 ∂μ + ∑ i, (t i - E) * (∫ (x : X), f i x * u x ∂μ) ^ 2 + 1000 * ∫ (x : X), u x ^ 2 ∂μ - … -/ linarith
end BMs

end
section
def SG (N up : ℕ) : Subgroup (Equiv.Perm (Fin N)) where
  carrier := {s | ∀ i, (s i).val<up ↔ i.val<up}
  one_mem' := fun _=>Iff.rfl
  mul_mem' := fun a b i=>(a _).trans (b i)
  inv_mem' := fun {s} a i=>by simpa using (a (s⁻¹ i)).symm
def sg {N} (s : Equiv.Perm (Fin N)) : ℝ := ((Equiv.Perm.sign s:ℤ):ℝ)
lemma sgm {N} (s t : Equiv.Perm (Fin N)) : sg (s*t)=sg s*sg t := by simp [sg]
lemma sg2 {N} (s : Equiv.Perm (Fin N)) : sg s^2=1 := by
  rcases Int.units_eq_one_or (Equiv.Perm.sign s) with h|h <;> simp [sg,h]
lemma swG {N up} {i j : Fin N} : Equiv.swap i j∈SG N up ↔ (i.val<up ↔ j.val<up) :=
  ⟨fun h=>by simpa using h j,fun h k=>by rw [Equiv.swap_apply_def]; split_ifs <;> simp_all⟩
lemma pauli {N up} {u : (Fin N→Space)→ℝ} (h : Pauli up u) (s) (hs : s∈SG N up) (x) : u (x∘s)=sg s*u x := by
  induction hn : s.support.card using Nat.strong_induction_on generalizing s x with
  | _ n ih =>
  --> n : ℕ;  ih : ∀ m < n, ∀ s ∈ SG N up, ∀ (x : Fin N → Space), #s.support = m → u (x ∘ ⇑s) = sg s * u x
  --> hn : #s.support = n
  by_cases e : s=1
  --> e : s = 1
  · simp [e,sg]
  --> e : ¬s = 1
  obtain ⟨i,hi⟩ : ∃ i,s i≠i := by contrapose! e; /-> e : ∀ (i : Fin N), s i = i  ⊢ s = 1 -/ exact Equiv.ext e
  have := ih _ (hn ▸ Equiv.Perm.card_support_swap_mul hi) _ (mul_mem (swG.2 (hs i).symm) hs) (x∘Equiv.swap i (s i)) rfl
  --> this : u ((x ∘ ⇑(Equiv.swap i (s i))) ∘ ⇑(Equiv.swap i (s i) * s)) = sg (Equiv.swap i (s i) * s) * u (x ∘ ⇑(Equiv.swap i (s i)))
  rw [h _ _ hi.symm (hs i).symm] at this
  --> this : u ((x ∘ ⇑(Equiv.swap i (s i))) ∘ ⇑(Equiv.swap i (s i) * s)) = sg (Equiv.swap i (s i) * s) * -u x
  simpa [sg,Function.comp_def,hi.symm] using this
lemma permI {N} (μ : Measure Space) [SigmaFinite μ] (s : Equiv.Perm (Fin N)) (u : (Fin N→Space)→ℝ) :
    ∫ x,u (x∘s) ∂.pi (fun _=>μ) = ∫ x,u x ∂.pi (fun _=>μ) :=
  (measurePreserving_piCongrLeft (fun _=>μ) s).symm.integral_comp' u
lemma count {N up M n : ℕ} {μ : Measure Space} [IsFiniteMeasure μ] {p : Fin M→Space→ℝ} (hp : ON μ p)
    {u : Fin n→(Fin N→Space)→ℝ} (hu : ON (.pi fun _=>μ) u) (P : ∀ a,Pauli up (u a)) (z : Fin M→ℝ) (hz : ∀ k,0≤ z k) :
    ∑ k:Fin N→Fin M,(∑ a,(∫ x,TP p k x*u a x ∂.pi fun _=>μ)^2)*∏ i,z (k i) ≤ (∏ k,(1+z k))^2 := by
  have o : ON (.pi fun _:Fin N=>μ) (TP p) := ONpi fun _=>hp
  --> o : ON (Measure.pi fun x => μ) (TP p)
  let c k a := ∫ x,TP p k x*u a x ∂.pi fun _=>μ
  have cp k a s (hs:s∈SG N up) : c (k∘s) a=sg s*c k a := by
    simp only [c]; rw [←permI μ s,←integral_const_mul]; congr 1; ext x
    --> x : Fin N → Space  ⊢ TP p (k ∘ ⇑s) (x ∘ ⇑s) * u a (x ∘ ⇑s) = sg s * (TP p k x * u a x)
    rw [pauli (P a) s hs,show TP p (k∘s) (x∘s)=TP p k x from Equiv.prod_comp s fun i=>p (k i) (x i)]; /-> ⊢ TP p k x * (sg s * u a x) = sg s * (TP p k x * u a x) -/ ring
  let ky (k:Fin N→Fin M) (i:Fin N) := (decide (i.val<up),k i)
  let S := univ.filter fun k=>Function.Injective (ky k)
  change ∑ k,(∑ a,c k a^2)*_ ≤ _
  --> ⊢ ∑ k, (∑ a, c k a ^ 2) * ∏ i, z (k i) ≤ (∏ k, (1 + z k)) ^ 2
  rw [←sum_subset (subset_univ S) (by
    --> ⊢ ∀ x ∈ univ, x ∉ S → (∑ a, c x a ^ 2) * ∏ i, z (x i) = 0
    intro k _ h
    --> k : Fin N → Fin M;  a✝ : k ∈ univ;  h : k ∉ S  ⊢ (∑ a, c k a ^ 2) * ∏ i, z (k i) = 0
    obtain ⟨i,j,e,ne⟩:=Function.not_injective_iff.1 (show ¬Function.Injective (ky k) by simpa [S] using h)
    --> i j : Fin N;  e : ky k i = ky k j;  ne : i ≠ j
    simp only [ky,Prod.mk.injEq,decide_eq_decide] at e
    --> e : (↑i < up ↔ ↑j < up) ∧ k i = k j
    have z a : c k a=0 := by
      have := cp k a _ (swG.2 e.1)
      --> this : c (k ∘ ⇑(Equiv.swap i j)) a = sg (Equiv.swap i j) * c k a
      rw [show k∘Equiv.swap i j=k from funext (Equiv.apply_swap_eq_self e.2)] at this
      --> this : c k a = sg (Equiv.swap i j) * c k a
      simp [sg,ne] at this; /-> this : c k a = -c k a -/ linarith
    --> ⊢ (∑ a, c k a ^ 2) * ∏ i, z✝ (k i) = 0
    simp [z])]
  --> ⊢ ∑ x ∈ S, (∑ a, c x a ^ 2) * ∏ i, z (x i) ≤ (∏ k, (1 + z k)) ^ 2
  have : (∏ k,(1+z k))^2=∑ T:Finset (Bool×Fin M),∏ q∈T,z q.2 := by
    rw [←powerset_univ,←prod_one_add]; /-> ⊢ (∏ k, (1 + z k)) ^ 2 = ∏ i, (1 + z i.2) -/ simp [Fintype.prod_prod_type]
  rw [this,←sum_fiberwise S fun k=>univ.image (ky k)]
  --> ⊢ ∑ j, ∑ i ∈ S with image (ky i) univ = j, (∑ a, c i a ^ 2) * ∏ i_1, z (i i_1) ≤ ∑ T, ∏ q ∈ T, z q.2
  refine sum_le_sum fun T _=>?_
  --> T : Finset (Bool × Fin M);  x✝ : T ∈ univ
  --> ⊢ ∑ i ∈ S with image (ky i) univ = T, (∑ a, c i a ^ 2) * ∏ i_1, z (i i_1) ≤ ∏ q ∈ T, z q.2
  set F := S.filter fun k=>univ.image (ky k)=T
  --> ⊢ ∑ i ∈ F, (∑ a, c i a ^ 2) * ∏ i_1, z (i i_1) ≤ ∏ q ∈ T, z q.2
  have m k (h:k∈F) : Function.Injective (ky k) ∧ univ.image (ky k)=T := by simpa [F,S] using h
  rw [sum_congr rfl (g:=fun k=>(∑ a,c k a^2)*∏ q∈T,z q.2) fun k h=>by rw [←(m k h).2,prod_image (m k h).1.injOn],←sum_mul]
  --> ⊢ (∑ i ∈ F, ∑ a, c i a ^ 2) * ∏ q ∈ T, z q.2 ≤ ∏ q ∈ T, z q.2
  apply mul_le_of_le_one_left (prod_nonneg fun _ _=>hz _)
  --> ⊢ ∑ i ∈ F, ∑ a, c i a ^ 2 ≤ 1
  clear_value F
  rcases F.eq_empty_or_nonempty with e|⟨k0,h0⟩
  --> e : F = ∅
  · simp [e]
  --> k0 : Fin N → Fin M;  h0 : k0 ∈ F
  have ex (k:F) : ∃ s:ℝ,s^2=1 ∧ ∀ a,c k a=s*c k0 a := by
    have w i : ∃ j,ky k0 j=ky k i := by
      have := mem_image_of_mem (ky k) (mem_univ i)
      --> this : ky (↑k) i ∈ image (ky ↑k) univ
      rw [(m k k.2).2,←(m k0 h0).2] at this; /-> this : ky (↑k) i ∈ image (ky k0) univ -/ simpa using this
    choose s hs using w
    --> s : Fin N → Fin N;  hs : ∀ (i : Fin N), ky k0 (s i) = ky (↑k) i
    have inj : Function.Injective s := fun i j e=>(m k k.2).1 (by rw [←hs,←hs,e])
    simp only [ky,Prod.mk.injEq,decide_eq_decide] at hs
    --> hs : ∀ (i : Fin N), (↑(s i) < up ↔ ↑i < up) ∧ k0 (s i) = ↑k i
    let t := Equiv.ofBijective s inj.bijective_of_finite
    refine ⟨sg t,sg2 t,fun a=>?_⟩
    --> a : Fin n  ⊢ c (↑k) a = sg t * c k0 a
    rw [←cp k0 a t fun i=>(hs i).1]; congr 1; /-> ⊢ ↑k = k0 ∘ ⇑t -/ exact funext fun i=>(hs i).2.symm
  choose s s2 hs using ex
  --> s : ↥F → ℝ;  s2 : ∀ (k : ↥F), s k ^ 2 = 1;  hs : ∀ (k : ↥F) (a : Fin n), c (↑k) a = s k * c k0 a
  have o' : ON (.pi fun _:Fin N=>μ) fun k:F=>TP p k.1 := ⟨fun _=>o.b _,fun i j=>by simp [o.o]⟩
  --> o' : ON (Measure.pi fun x => μ) fun k => TP p ↑k
  have b := hu.bes (BM.sum univ fun k=>(BM.const (s k)).mul (o'.b k))
  --> b : ∑ i, (∫ (y : Fin N → Space), u i y * ∑ i, s i * TP p (↑i) y ∂Measure.pi fun x => μ) ^ 2 ≤ ∫ (x : Fin N → Space), (∑ i, s i * TP p (↑i) x) ^ 2 ∂Measure.pi fun x => μ
  rw [o'.nm] at b; simp only [lin o'.b (hu.b _)] at b
  --> b : ∑ x, (∑ i, s i * ∫ (x_1 : Fin N → Space), TP p (↑i) x_1 * u x x_1 ∂Measure.pi fun x => μ) ^ 2 ≤ ∑ i, s i ^ 2
  change ∑ a,(∑ k:F,s k*c k a)^2≤ _ at b
  --> b : ∑ a, (∑ k, s k * c (↑k) a) ^ 2 ≤ ∑ i, s i ^ 2
  rw [←sum_coe_sort F]
  --> ⊢ ∑ i, ∑ a, c (↑i) a ^ 2 ≤ 1
  simp only [hs,←mul_assoc,←sq,mul_pow,s2,one_mul,sum_const,nsmul_eq_mul,←mul_sum] at b ⊢
  --> b : ↑(#univ) ^ 2 * ∑ i, c k0 i ^ 2 ≤ ↑(#univ) * 1  ⊢ ↑(#univ) * ∑ x, c k0 x ^ 2 ≤ 1
  have : (0:ℝ)<(univ:Finset F).card := mod_cast card_pos.2 ⟨⟨k0,h0⟩,mem_univ _⟩
  nlinarith
def FD (m x : ℝ) := log (1+exp (10*(m-x)))
lemma FD0 (m x) : 0≤ FD m x := log_nonneg (by linarith [exp_pos (10*(m-x))])
lemma FDa (m) : Antitone (FD m) := fun x y h=>by unfold FD; /-> ⊢ log (1 + rexp (10 * (m - y))) ≤ log (1 + rexp (10 * (m - x))) -/ gcongr
lemma FDe (m x) : FD m x≤ exp (10*(m-x)) := (log_le_sub_one_of_pos (by positivity)).trans (by simp)
lemma FDc (m) : ConvexOn ℝ Set.univ (FD m) := by
  have d x : HasDerivAt (FD m) (10/(1+exp (10*(m-x)))-10) x :=
    (((((hasDerivAt_id' x).const_sub m).const_mul 10).exp.const_add 1).log (by positivity)).congr_deriv (by field_simp; /-> x : ℝ  ⊢ -rexp (10 * (m - x)) = 1 - (1 + rexp (10 * (m - x))) -/ ring)
  refine Monotone.convexOn_univ_of_deriv (fun x=>(d x).differentiableAt) fun x y h=>?_
  --> x y : ℝ;  h : x ≤ y  ⊢ deriv (FD m) x ≤ deriv (FD m) y
  rw [(d x).deriv,(d y).deriv]; /-> ⊢ 10 / (1 + rexp (10 * (m - x))) - 10 ≤ 10 / (1 + rexp (10 * (m - y))) - 10 -/ gcongr
lemma gsum {a:ℝ} (ha:0<a) (M:ℕ) : ∑ k∈Icc (-M:ℤ) M,exp (-a*(k:ℝ)^2) ≤ 1+√(π/a) := by
  have e : ∑ k∈Icc (-M:ℤ) M,exp (-a*(k:ℝ)^2)=1+2*∑ k∈range M,exp (-a*((k:ℝ)+1)^2) := by
    induction M with
    --> ⊢ ∑ k ∈ Icc (-↑0) ↑0, rexp (-a * ↑k ^ 2) = 1 + 2 * ∑ k ∈ range 0, rexp (-a * (↑k + 1) ^ 2)
    | zero => simp
    | succ M ih =>
      --> ih : ∑ k ∈ Icc (-↑M) ↑M, rexp (-a * ↑k ^ 2) = 1 + 2 * ∑ k ∈ range M, rexp (-a * (↑k + 1) ^ 2)
      --> ⊢ ∑ k ∈ Icc (-↑(M + 1)) ↑(M + 1), rexp (-a * ↑k ^ 2) = 1 + 2 * ∑ k ∈ range (M + 1), rexp (-a * (↑k + 1) ^ 2)
      rw [show Icc (-(M+1:ℕ):ℤ) (M+1:ℕ)=insert (-(M+1:ℤ)) (insert (M+1:ℤ) (Icc (-M:ℤ) M)) by ext; simp; omega,sum_insert (by simp; omega),sum_insert (by simp),ih,sum_range_succ]
      --> ⊢ rexp (-a * ↑(-(↑M + 1)) ^ 2) + (rexp (-a * ↑(↑M + 1) ^ 2) + (1 + 2 * ∑ k ∈ range M, rexp (-a * (↑k + 1) ^ 2))) = 1 + 2 * (∑ x ∈ range M, rexp (-a * (↑x + 1) ^ 2) + rexp (-a * (↑M + 1) ^ 2))
      push_cast; /-> ⊢ rexp (-a * (-(↑M + 1)) ^ 2) + (rexp (-a * (↑M + 1) ^ 2) + …) = 1 + 2 * (∑ k ∈ range M, rexp (-a * (↑k + 1) ^ 2) + rexp (-a * (↑M + 1) ^ 2)) -/ ring_nf
  have h := AntitoneOn.sum_le_integral (f:=fun x=>exp (-a*x^2)) (x₀:=0) (a:=M) (fun x hx y _ h=>by have:=hx.1; simp only [neg_mul]; /-> x : ℝ;  hx : x ∈ Set.Icc 0 (0 + ↑M);  y : ℝ;  x✝ : y ∈ Set.Icc 0 (0 + ↑M);  h : x ≤ y;  this : 0 ≤ x  ⊢ rexp (-(a * y ^ 2)) ≤ rexp (-(a * x ^ 2)) -/ gcongr)
  --> h : ∑ i ∈ range M, rexp (-a * (0 + ↑(i + 1)) ^ 2) ≤ ∫ (x : ℝ) in 0..0 + ↑M, rexp (-a * x ^ 2)
  simp only [zero_add] at h; push_cast at h
  --> h : ∑ x ∈ range M, rexp (-a * (↑x + 1) ^ 2) ≤ ∫ (x : ℝ) in 0..↑M, rexp (-a * x ^ 2)
  rw [intervalIntegral.integral_of_le (by positivity)] at h
  --> h : ∑ x ∈ range M, rexp (-a * (↑x + 1) ^ 2) ≤ ∫ (x : ℝ) in Set.Ioc 0 ↑M, rexp (-a * x ^ 2) ∂volume
  have k := setIntegral_mono_set (s:=Set.Ioc (0:ℝ) M) (t:=Set.Ioi 0) (integrable_exp_neg_mul_sq ha).integrableOn (.of_forall fun x=>(exp_pos _).le) (.of_forall fun x h=>h.1)
  --> k : ∫ (x : ℝ) in Set.Ioc 0 ↑M, rexp (-a * x ^ 2) ≤ ∫ (x : ℝ) in Set.Ioi 0, rexp (-a * x ^ 2)
  rw [integral_gaussian_Ioi] at k; /-> k : ∫ (x : ℝ) in Set.Ioc 0 ↑M, rexp (-a * x ^ 2) ≤ √(π / a) / 2 -/ linarith
def cas (L:ℝ) (k:ℤ) (x:ℝ) := (cos (k*(π/L)*x)+sin (k*(π/L)*x))/√(2*L)
@[fun_prop] lemma casc (L k) : Continuous (cas L k) := by unfold cas; /-> ⊢ Continuous fun x => (cos (↑k * (π / L) * x) + sin (↑k * (π / L) * x)) / √(2 * L) -/ fun_prop
macro "ci" : tactic => `(tactic| (intros; apply Continuous.intervalIntegrable; fun_prop))
abbrev IM (L:ℝ) := volume.restrict (Set.Ioc (-L) L)
lemma IMi {L:ℝ} (h:0<L) (f:ℝ→ℝ) : ∫ x,f x ∂IM L=∫ x in -L..L,f x := (intervalIntegral.integral_of_le (by linarith)).symm
lemma casON {L:ℝ} (h:0<L) : ON (IM L) (cas L) := by
  constructor
  --> ⊢ ∀ (i : ℤ), BM (cas L i)
  · exact fun k=>BM.mul (BM.add ⟨by fun_prop,1,fun _=>abs_cos_le_one _⟩ ⟨by fun_prop,1,fun _=>abs_sin_le_one _⟩) (BM.const _)
  --> ⊢ ∀ (i j : ℤ), ∫ (x : ℝ), cas L i x * cas L j x ∂IM L = if i = j then 1 else 0
  intro i j
  --> i j : ℤ
  have e x : cas L i x*cas L j x=(cos (((i-j:ℤ):ℝ)*(π/L)*x)+sin ((i+j)*(π/L)*x))/(2*L) := by
    unfold cas; rw [div_mul_div_comm,mul_self_sqrt (by positivity)]; push_cast; simp only [sub_mul,add_mul,cos_sub,sin_add]; /-> ⊢ (cos (↑i * (π / L) * x) * (cos (↑j * (π / L) * x) + sin (↑j * (π / L) * x)) + sin (↑i * (π / L) * x) * (cos (↑j * (π / L) * x) + sin (↑j * (π / L) * x))) / (2 * L) = (cos (↑i * (π / L) * x) * cos (↑j * (π / L) * x) + sin (↑i * (π / L) * x) * sin (↑j * (π / L) * x) + (sin (↑i * (π / L) * x) * cos (↑j * (π / L) * x) + cos (↑i * (π / L) * x) * sin (↑j * (π / L) * x))) / (2 * L) -/ ring
  have s (c:ℝ) : ∫ x in -L..L,sin (c*x)=0 := by
    by_cases k:c=0
    --> k : c = 0
    · simp [k]
    --> k : ¬c = 0
    rw [intervalIntegral.integral_comp_mul_left sin k]; /-> ⊢ c⁻¹ • ∫ (x : ℝ) in c * -L..c * L, sin x = 0 -/ simp
  simp only [e]; rw [IMi h,intervalIntegral.integral_div,intervalIntegral.integral_add (by ci) (by ci),s]
  --> ⊢ ((∫ (x : ℝ) in -L..L, cos (↑(i - j) * (π / L) * x)) + 0) / (2 * L) = if i = j then 1 else 0
  split_ifs with k
  --> k : i = j  ⊢ ((∫ (x : ℝ) in -L..L, cos (↑(i - j) * (π / L) * x)) + 0) / (2 * L) = 1
  · simp [k]; field_simp; /-> ⊢ 1 + 1 = 2 -/ ring
  --> k : ¬i = j  ⊢ ((∫ (x : ℝ) in -L..L, cos (↑(i - j) * (π / L) * x)) + 0) / (2 * L) = 0
  have : ((i-j:ℤ):ℝ)≠0 := mod_cast sub_ne_zero.2 k
  rw [intervalIntegral.integral_comp_mul_left cos (by positivity),integral_cos,mul_neg,sin_neg,mul_assoc,div_mul_cancel₀ _ h.ne',sin_int_mul_pi]; /-> ⊢ ((↑(i - j) * (π / L))⁻¹ • (0 - -0) + 0) / (2 * L) = 0 -/ simp
lemma pars {L:ℝ} (h:0<L) {u:ℝ→ℝ} (hu:Continuous u) : HasSum (fun k=>(∫ x in -L..L,cas L k x*u x)^2) (∫ x in -L..L,u x^2) := by
  have l : -L<L := by linarith
  have uc : Continuous fun x=>(u x:ℂ) := by fun_prop
  have P := (hasSum_sq_fourierCoeffOn l (f:=fun x=>(u x:ℂ)) ((memLp_two_iff_integrable_sq_norm uc.aestronglyMeasurable).2 (Continuous.integrableOn_Ioc (by fun_prop)))).mul_left (2*L)
  --> P : HasSum (fun i => 2 * L * ‖fourierCoeffOn l (fun x => ↑(u x)) i‖ ^ 2) (2 * L * (L - -L)⁻¹ • ∫ (x : ℝ) in -L..L, ‖↑(u x)‖ ^ 2)
  let C (k:ℤ) := ∫ x in -L..L,cos (k*(π/L)*x)*u x
  let S (k:ℤ) := ∫ x in -L..L,sin (k*(π/L)*x)*u x
  set q := fun k=>(∫ x in -L..L,cas L k x*u x)^2
  --> ⊢ HasSum q (∫ (x : ℝ) in -L..L, u x ^ 2)
  have a k : q k=(C k+S k)^2/(2*L) := by
    simp only [q,cas,div_mul_eq_mul_div _ (√_),add_mul]
    --> ⊢ (∫ (x : ℝ) in -L..L, (cos (↑k * (π / L) * x) * u x + sin (↑k * (π / L) * x) * u x) / √(2 * L)) ^ 2 = (C k + S k) ^ 2 / (2 * L)
    rw [intervalIntegral.integral_div,intervalIntegral.integral_add (by ci) (by ci),div_pow,sq_sqrt (by positivity)]
  have b k : fourierCoeffOn l (fun x=>(u x:ℂ)) k=(1/(L- -L)) • ((C k:ℂ)-(S k:ℂ)*Complex.I) := by
    rw [fourierCoeffOn_eq_integral]; congr 1
    --> ⊢ ∫ (x : ℝ) in -L..L, (fourier (-k)) ↑x • ↑(u x) = ↑(C k) - ↑(S k) * Complex.I
    simp only [C,S,←intervalIntegral.integral_ofReal,←intervalIntegral.integral_mul_const]
    --> ⊢ … = (∫ (x : ℝ) in -L..L, ↑(cos (↑k * (π / L) * x) * u x)) - ∫ (x : ℝ) in -L..L, ↑(sin (↑k * (π / L) * x) * u x) * Complex.I
    rw [←intervalIntegral.integral_sub (by ci) (by ci)]; congr 1; ext x
    --> x : ℝ
    --> ⊢ (fourier (-k)) ↑x • ↑(u x) = ↑(cos (↑k * (π / L) * x) * u x) - ↑(sin (↑k * (π / L) * x) * u x) * Complex.I
    rw [fourier_coe_apply,show 2*(π:ℂ)*Complex.I*(-k:ℤ)*x/(L- -L:ℝ)=-(k*(π/L)*x)*Complex.I by push_cast; ring,Complex.exp_mul_I]
    --> ⊢ (Complex.cos (-(↑k * (↑π / ↑L) * ↑x)) + Complex.sin (-(↑k * (↑π / ↑L) * ↑x)) * Complex.I) • ↑(u x) = …
    simp; /-> ⊢ (Complex.cos (↑k * (↑π / ↑L) * ↑x) + -(Complex.sin (↑k * (↑π / ↑L) * ↑x) * Complex.I)) * ↑(u x) = Complex.cos (↑k * (↑π / ↑L) * ↑x) * ↑(u x) - Complex.sin (↑k * (↑π / ↑L) * ↑x) * ↑(u x) * Complex.I -/ ring
  have Q : HasSum (fun k=>(q k+q (-k))/2) (∫ x in -L..L,u x^2) := by
    convert P using 1
    --> ⊢ instAddCommMonoid = CommRing.toNonUnitalCommRing.toNonUnitalNonAssocCommRing.toNonUnitalNonAssocSemiring.toAddCommMonoid
    all_goals try rfl
    --> ⊢ (fun k => (q k + q (-k)) / 2) = fun i => 2 * L * ‖fourierCoeffOn l (fun x => ↑(u x)) i‖ ^ 2
    · ext k; rw [b,a,a,show C (-k)=C k by simp [C],show S (-k)=-S k by simp [S],norm_smul,mul_pow,Complex.sq_norm,Real.norm_eq_abs,sq_abs]
      --> k : ℤ
      --> ⊢ ((C k + S k) ^ 2 / (2 * L) + (C k + -S k) ^ 2 / (2 * L)) / 2 = 2 * L * ((1 / (L - -L)) ^ 2 * Complex.normSq (↑(C k) - ↑(S k) * Complex.I))
      simp [Complex.normSq_apply]; field_simp; /-> ⊢ ((C k + S k) ^ 2 + (C k + -S k) ^ 2) * (1 + 1) ^ 2 = 2 ^ 3 * (C k ^ 2 + S k ^ 2) -/ ring
    --> ⊢ ∫ (x : ℝ) in -L..L, u x ^ 2 = 2 * L * (L - -L)⁻¹ • ∫ (x : ℝ) in -L..L, ‖↑(u x)‖ ^ 2
    · simp; field_simp; /-> ⊢ (∫ (x : ℝ) in -L..L, u x ^ 2) * (1 + 1) = (∫ (x : ℝ) in -L..L, u x ^ 2) * 2 -/ ring
  have q0 k : 0≤ q k := sq_nonneg _
  have s : Summable q := (Q.summable.mul_left 2).of_nonneg_of_le q0 fun k=>by linarith [q0 (-k)]
  have := Q.unique ((s.hasSum.add ((Equiv.neg ℤ).hasSum_iff.2 s.hasSum)).div_const 2)
  --> this : ∫ (x : ℝ) in -L..L, u x ^ 2 = (∑' (b : ℤ), q b + ∑' (b : ℤ), q b) / 2
  rw [this,add_self_div_two]; /-> ⊢ HasSum q (∑' (b : ℤ), q b) -/ exact s.hasSum
lemma four {L:ℝ} (h:0<L) {u v:ℝ→ℝ} (d:∀ x,HasDerivAt u (v x) x) (hv:Continuous v) (a:u L=0) (b:u (-L)=0) (M:ℕ) {E ε:ℝ} (he:0≤ ε) (hE:E≤ ε*(π/L)^2*M^2) :
    LF (IM L) (fun k:Icc (-M:ℤ) M=>cas L k) (fun k=>ε*(π/L)^2*(k.1:ℝ)^2) E u ≤ ∫ x,ε*v x^2 ∂IM L := by
  have hu : Continuous u := continuous_iff_continuousAt.2 fun x=>(d x).continuousAt
  have e (k:ℤ) : ∫ x in -L..L,cas L (-k) x*v x=k*(π/L)*∫ x in -L..L,cas L k x*u x := by
    have c x : HasDerivAt (cas L (-k)) (-(k*(π/L))*cas L k x) x := by
      have t := (hasDerivAt_id' x).const_mul ((-k:ℤ)*(π/L))
      --> t : HasDerivAt (fun y => ↑(-k) * (π / L) * y) (↑(-k) * (π / L) * 1) x
      exact ((t.cos.add t.sin).div_const _).congr_deriv (by simp [cas]; /-> ⊢ (-(sin (↑k * (π / L) * x) * (↑k * (π / L))) + -(cos (↑k * (π / L) * x) * (↑k * (π / L)))) / (√2 * √L) = -(↑k * (π / L) * ((cos (↑k * (π / L) * x) + sin (↑k * (π / L) * x)) / (√2 * √L))) -/ ring)
    rw [intervalIntegral.integral_mul_deriv_eq_deriv_mul (fun x _=>c x) (fun x _=>d x) (by ci) (by ci)]
    --> ⊢ cas L (-k) L * u L - cas L (-k) (-L) * u (-L) - ∫ (x : ℝ) in -L..L, -(↑k * (π / L)) * cas L k x * u x = …
    simp [a,b,mul_assoc]
  have P := (((Equiv.neg ℤ).hasSum_iff.2 (pars h hv)).mul_left ε).sub ((pars h hu).mul_left E)
  --> P : HasSum (fun b => ε * ((fun k => (∫ (x : ℝ) in -L..L, cas L k x * v x) ^ 2) ∘ ⇑(Equiv.neg ℤ)) b - E * (∫ (x : ℝ) in -L..L, cas L b x * u x) ^ 2) ((ε * ∫ (x : ℝ) in -L..L, v x ^ 2) - E * ∫ (x : ℝ) in -L..L, u x ^ 2)
  have r (k z:ℝ) : ε*(k*(π/L)*z)^2-E*z^2=(ε*(π/L)^2*k^2-E)*z^2 := by ring
  simp only [Function.comp,Equiv.neg_apply,e,r] at P
  --> P : HasSum (fun b => (ε * (π / L) ^ 2 * ↑b ^ 2 - E) * …) …
  have := sum_le_hasSum (Icc (-M:ℤ) M) (fun k hk=>mul_nonneg (sub_nonneg.2 (hE.trans (mul_le_mul_of_nonneg_left (by
    --> k : ℤ;  hk : k ∉ Icc (-↑M) ↑M  ⊢ ↑M ^ 2 ≤ ↑k ^ 2
    have : k < -M ∨ M<k := by simp at hk; /-> hk : -↑M ≤ k → ↑M < k -/ omega
    have : (M:ℤ)^2≤ k^2 := by rcases this with t|t <;> nlinarith
    exact_mod_cast this) (by positivity)))) (sq_nonneg _)) P
  --> this : ∑ i ∈ Icc (-↑M) ↑M, (ε * (π / L) ^ 2 * ↑i ^ 2 - E) * (∫ (x : ℝ) in -L..L, cas L i x * u x) ^ 2 ≤ (ε * ∫ (x : ℝ) in -L..L, v x ^ 2) - E * ∫ (x : ℝ) in -L..L, u x ^ 2
  rw [←sum_coe_sort] at this
  --> this : ∑ i, (ε * (π / L) ^ 2 * ↑↑i ^ 2 - E) * (∫ (x : ℝ) in -L..L, cas L (↑i) x * u x) ^ 2 ≤ …
  simp only [LF,IMi h,intervalIntegral.integral_const_mul]; /-> ⊢ (E * ∫ (x : ℝ) in -L..L, u x ^ 2) + ∑ x, (ε * (π / L) ^ 2 * ↑↑x ^ 2 - E) * (∫ (x_1 : ℝ) in -L..L, cas L (↑x) x_1 * u x_1) ^ 2 ≤ ε * ∫ (x : ℝ) in -L..L, v x ^ 2 -/ linarith

end
section
def NG (s:ℝ) (a x:Space) : ℝ := exp (-‖a-x‖^2/s)/√(π*s)^3
lemma NG0 (s a x) : 0≤ NG s a x := by unfold NG; positivity
lemma NGs (s a x) : NG s a x=NG s x a := by simp [NG,norm_sub_rev]
lemma nsq (x:Space) : ‖x‖^2=x 0^2+x 1^2+x 2^2 := by simp [EuclideanSpace.norm_sq_eq,Fin.sum_univ_three]
def n1 (s x:ℝ) := exp (-s⁻¹*x^2)/√(π*s)
lemma n1i {s:ℝ} (h:0<s) : ∫ x,n1 s x=1 := by
  unfold n1; rw [integral_div,integral_gaussian,div_inv_eq_mul,div_self (by positivity)]
lemma NGp (s a) (f:Fin 3→ℝ→ℝ) : ∫ x,NG s a x*∏ k,f k (x k)=∏ k,∫ y,n1 s y*f k (y+a k) := by
  rw [←integral_add_right_eq_self _ a,←integral_fintype_prod_volume_eq_prod,←(PiLp.volume_preserving_toLp (Fin 3)).integral_comp (MeasurableEquiv.toLp 2 _).measurableEmbedding]
  --> ⊢ ∫ (x : Fin 3 → ℝ), NG s a (WithLp.toLp 2 x + a) * ∏ k, f k ((WithLp.toLp 2 x + a).ofLp k) ∂volume = ∫ (x : Fin 3 → ℝ), ∏ i, n1 s (x i) * f i (x i + a.ofLp i)
  congr 1; ext x
  --> x : Fin 3 → ℝ
  --> ⊢ NG s a (WithLp.toLp 2 x + a) * ∏ k, f k ((WithLp.toLp 2 x + a).ofLp k) = ∏ i, n1 s (x i) * f i (x i + a.ofLp i)
  simp [NG,n1,nsq,Fin.prod_univ_three,add_div,exp_add]; /-> ⊢ rexp (-x 2 ^ 2 / s) * (rexp (-x 1 ^ 2 / s) * rexp (-x 0 ^ 2 / s)) / √(π * s) ^ 3 * (f 0 (x 0 + a.ofLp 0) * f 1 (x 1 + a.ofLp 1) * f 2 (x 2 + a.ofLp 2)) = rexp (-(s⁻¹ * x 0 ^ 2)) / √(π * s) * f 0 (x 0 + a.ofLp 0) * (rexp (-(s⁻¹ * x 1 ^ 2)) / √(π * s) * f 1 (x 1 + a.ofLp 1)) * (rexp (-(s⁻¹ * x 2 ^ 2)) / √(π * s) * f 2 (x 2 + a.ofLp 2)) -/ ring_nf
lemma NG1 {s:ℝ} (h:0<s) (a) : ∫ x,NG s a x=1 := by simpa [n1i h] using NGp s a fun _ _=>1
lemma NGi {s:ℝ} (h:0<s) (a) : Integrable (NG s a) := integrable_of_integral_eq_one (NG1 h a)
def mid (s t:ℝ) (a b:Space) : Space := (s+t)⁻¹•(t•a+s•b)
lemma NGm {s t:ℝ} (h:0<s) (k:0<t) (a b x) : NG s a x*NG t b x=NG (s+t) a b*NG (s*t/(s+t)) (mid s t a b) x := by
  simp only [NG,div_mul_div_comm,←exp_add,←mul_pow]
  congr 2
  · simp [nsq,mid]; field_simp; ring
  · rw [←sqrt_mul (by positivity),←sqrt_mul (by positivity)]; congr 1; field_simp
structure HI {X:Type} [MeasurableSpace X] (μ:Measure X) (f:X→ℝ) (v:ℝ) : Prop where
  i : Integrable f μ
  e : ∫ x,f x ∂μ=v
section
variable {X Y:Type} [MeasurableSpace X] [MeasurableSpace Y] {μ:Measure X} {f g:X→ℝ} {v w:ℝ}
lemma HI.mul (h:HI μ f v) (c:ℝ) : HI μ (fun x=>c*f x) (c*v) := ⟨h.i.const_mul c,by rw [integral_const_mul,h.e]⟩
lemma HI.add (h:HI μ f v) (k:HI μ g w) : HI μ (fun x=>f x+g x) (v+w) := ⟨h.i.add k.i,by rw [integral_add h.i k.i,h.e,k.e]⟩
lemma HI.sum {I:Type} (s:Finset I) {f:I→X→ℝ} {v:I→ℝ} (h:∀ i,HI μ (f i) (v i)) : HI μ (fun x=>∑ i∈s,f i x) (∑ i∈s,v i) := …  -- left out, as it's much like another proof
lemma HI.cg (h:HI μ f v) (a:∀ x,g x=f x) (b:w=v) : HI μ g w := by rwa [funext a,b]
lemma HI.le (h:HI μ f v) (k:HI μ g w) (a:∀ x,f x≤ g x) : v≤ w := h.e ▸ k.e ▸ integral_mono h.i k.i a
lemma HI.prod {ν:Measure Y} [SFinite μ] [SFinite ν] {F:X×Y→ℝ} (h:HI μ f v) (m:Measurable F) (p:∀ z,0≤ F z) (k:∀ᵐ x ∂μ,HI ν (fun y=>F (x,y)) (f x)) : HI (μ.prod ν) F v := by
  have i : Integrable F (μ.prod ν) := (integrable_prod_iff m.aestronglyMeasurable).2 ⟨k.mono fun _ h=>h.i,h.i.congr (k.mono fun x h=>by simp only [norm_of_nonneg (p _),h.e])⟩
  exact ⟨i,by rw [integral_prod _ i,←h.e]; /-> ⊢ ∫ (x : X), ∫ (y : Y), F (x, y) ∂ν ∂μ = ∫ (x : X), f x ∂μ -/ exact integral_congr_ae (k.mono fun _ h=>h.e)⟩
end
lemma NGh {s:ℝ} (h:0<s) (a) : HI volume (NG s a) 1 := ⟨NGi h a,NG1 h a⟩
lemma NGc {s t:ℝ} (h:0<s) (k:0<t) (a b) : HI volume (fun x=>NG s a x*NG t b x) (NG (s+t) a b) :=
  ((NGh (by positivity) _).mul _).cg (NGm h k a b) (by simp)
def CK (s:ℝ) (a b:Space) := ∫ t in Set.Ioi 0,π*NG (s+t) a b
lemma CK0 (s a b) : 0≤ CK s a b := integral_nonneg fun _=>mul_nonneg pi_pos.le (NG0 _ _ _)
lemma CKs (s a b) : CK s a b=CK s b a := by simp only [CK,NGs _ a]
lemma CKsub {s:ℝ} (h:0≤ s) (a b) : CK s a b=2/√π*∫ t in {t:ℝ|0<t ∧ s*t^2<1},exp (-‖a-b‖^2*t^2) := …  -- left out, as it's proved elsewhere
lemma CKz (a b) : CK 0 a b=1/‖a-b‖ := by
  rw [CKsub le_rfl,show {t:ℝ|0<t ∧ 0*t^2<1}=Set.Ioi 0 by ext; simp,integral_gaussian_Ioi,sqrt_div pi_pos.le,sqrt_sq (norm_nonneg _)]; field_simp
lemma FFe {s:ℝ} (h:0<s) (r) : FF s r=2/√π*∫ t in 0..1/√s,exp (-r*t^2) := by
  have := intervalIntegral.integral_comp_div (a:=0) (b:=1) (fun t=>exp (-r*t^2)) (sqrt_pos.2 h).ne'
  --> this : ∫ (x : ℝ) in 0..1, rexp (-r * (x / √s) ^ 2) = √s • ∫ (x : ℝ) in 0 / √s..1 / √s, rexp (-r * x ^ 2)
  have e (t:ℝ) : -r*(t/√s)^2=-(r/s)*t^2 := by rw [div_pow,sq_sqrt h.le]; /-> ⊢ -r * (t ^ 2 / s) = -(r / s) * t ^ 2 -/ ring
  simp only [e,zero_div,smul_eq_mul] at this
  --> this : ∫ (x : ℝ) in 0..1, rexp (-(r / s) * x ^ 2) = √s * ∫ (x : ℝ) in 0..1 / √s, rexp (-r * x ^ 2)
  simp only [FF,boys,mul_zero,pow_zero,one_mul,this,sqrt_mul pi_pos.le]; /-> ⊢ 2 / (√π * √s) * (√s * ∫ (x : ℝ) in 0..1 / √s, rexp (-r * x ^ 2)) = 2 / √π * ∫ (x : ℝ) in 0..1 / √s, rexp (-r * x ^ 2) -/ field_simp
lemma CKe {s:ℝ} (h:0<s) (a b) : CK s a b=FF s (‖a-b‖^2) := by
  rw [CKsub h.le,FFe h,intervalIntegral.integral_of_le (by positivity),integral_Ioc_eq_integral_Ioo]
  --> ⊢ 2 / √π * ∫ (t : ℝ) in {t | 0 < t ∧ s * t ^ 2 < 1}, rexp (-‖a - b‖ ^ 2 * t ^ 2) = 2 / √π * ∫ (t : ℝ) in Set.Ioo 0 (1 / √s), rexp (-‖a - b‖ ^ 2 * t ^ 2) ∂volume
  congr 3; ext t; refine and_congr_right fun p=>?_
  --> t : ℝ;  p : 0 < t  ⊢ s * t ^ 2 < 1 ↔ t < 1 / √s
  rw [lt_div_iff₀ (by positivity),←sq_lt_one_iff₀ (a:=t*√s) (by positivity),mul_pow,sq_sqrt h.le,mul_comm]
lemma FFp {s:ℝ} (h:0<s) (r) : 0<FF s r := by
  rw [FFe h]; exact mul_pos (by positivity) (intervalIntegral.intervalIntegral_pos_of_pos (Continuous.intervalIntegrable (by fun_prop) _ _) (fun _=>exp_pos _) (by positivity))
lemma FFa {s r q:ℝ} (h:0<s) (k:r≤ q) : FF s q≤ FF s r := by
  rw [FFe h,FFe h]; refine mul_le_mul_of_nonneg_left (intervalIntegral.integral_mono (by positivity) (Continuous.intervalIntegrable (by fun_prop) _ _) (Continuous.intervalIntegrable (by fun_prop) _ _) fun t=>?_) (by positivity)
  --> t : ℝ  ⊢ rexp (-q * t ^ 2) ≤ rexp (-r * t ^ 2)
  beta_reduce; gcongr
lemma FFm {s r q:ℝ} (h:0<s) (p:0≤ r) (k:r≤ q) : r*FF s (r^2)≤ q*FF s (q^2) := by
  have e (r:ℝ) : r*FF s (r^2)=2/√π*∫ t in 0..r*(1/√s),exp (-t^2) := by
    rw [FFe h,mul_left_comm]; congr 1
    --> ⊢ r * ∫ (t : ℝ) in 0..1 / √s, rexp (-r ^ 2 * t ^ 2) = ∫ (t : ℝ) in 0..r * (1 / √s), rexp (-t ^ 2)
    simpa only [mul_zero,←mul_pow,neg_mul,smul_eq_mul] using intervalIntegral.smul_integral_comp_mul_left (a:=0) (b:=1/√s) (fun t=>exp (-t^2)) r
  rw [e,e]; exact mul_le_mul_of_nonneg_left (intervalIntegral.integral_mono_interval le_rfl (by positivity) (by gcongr) (.of_forall fun _=>(exp_pos _).le) (Continuous.intervalIntegrable (by fun_prop) _ _)) (by positivity)
lemma CKle {s:ℝ} (h:0≤ s) {a b} (n:a≠b) : CK s a b≤ 1/‖a-b‖ := by
  have : 0<‖a-b‖ := norm_sub_pos_iff.2 n
  rw [←CKz,CKsub h,CKsub le_rfl]
  exact mul_le_mul_of_nonneg_left (setIntegral_mono_set (integrable_exp_neg_mul_sq (by positivity)).integrableOn (.of_forall fun _=>(exp_pos _).le) (.of_forall fun t h=>⟨h.1,by simp⟩)) (by positivity)
lemma CKh {s:ℝ} (h:0<s) (a b) : HI (volume.restrict (Set.Ioi 0)) (fun t=>π*NG (s+t) a b) (CK s a b) :=
  ⟨.of_integral_ne_zero (show CK s a b≠0 by rw [CKe h]; exact (FFp h _).ne'),rfl⟩
lemma CKc {s t:ℝ} (h:0<s) (k:0≤ t) (a b) : HI volume (fun x=>NG s a x*CK t b x) (CK (s+t) a b) := by
  have H := (CKh (s:=s+t) (by positivity) a b).prod (ν:=volume) (F:=fun z:ℝ×Space=>NG s a z.2*(π*NG (t+z.1) b z.2)) (by unfold NG; fun_prop) (fun z=>by unfold NG; positivity) (by
    --> ⊢ ∀ᵐ (x : ℝ) ∂volume.restrict (Set.Ioi 0), HI volume (fun y => NG s a (x, y).2 * (π * NG (t + (x, y).1) b (x, y).2)) (π * NG (s + t + x) a b)
    filter_upwards [ae_restrict_mem measurableSet_Ioi] with u (p:0<u)
    --> u : ℝ;  p : 0 < u  ⊢ HI volume (fun y => NG s a y * (π * NG (t + u) b y)) (π * NG (s + t + u) a b)
    exact ((NGc h (t:=t+u) (by positivity) a b).mul π).cg (fun x=>by ring) (by rw [add_assoc]))
  --> H : HI ((volume.restrict (Set.Ioi 0)).prod volume) (fun z => NG s a z.2 * (π * NG (t + z.1) b z.2)) (CK (s + t) a b)
  exact HI.cg ⟨H.i.integral_prod_right,(integral_prod_symm _ H.i).symm⟩ (fun x=>by simp only [CK,integral_const_mul]) H.e.symm
lemma CK2 {s t:ℝ} (h:0<s) (k:0<t) (a b) : HI volume (fun z:Space×Space=>NG s a z.1*(NG t b z.2*(1/‖z.1-z.2‖))) (CK (s+t) a b) :=
  (CKc h k.le a b).prod (by unfold NG; fun_prop) (fun z=>by unfold NG; positivity) (.of_forall fun x=>((CKc k le_rfl b x).mul (NG s a x)).cg (fun y=>by rw [CKz]) (by simp))
lemma CKpsd {I:Type} [Fintype I] (q s:I→ℝ) (a:I→Space) (h:∀ i,0<s i) : 0≤ ∑ i,∑ j,q i*q j*CK (s i+s j) (a i) (a j) := by
  rw [←(HI.sum univ fun i=>HI.sum univ fun j=>(CKh (add_pos (h i) (h j)) (a i) (a j)).mul (q i*q j)).e]
  --> ⊢ 0 ≤ ∫ (x : ℝ) in Set.Ioi 0, ∑ i, ∑ i_1, q i * q i_1 * (π * NG (s i + s i_1 + x) (a i) (a i_1))
  refine setIntegral_nonneg measurableSet_Ioi fun t (p:0<t)=>?_
  --> t : ℝ;  p : 0 < t  ⊢ 0 ≤ ∑ i, ∑ i_1, q i * q i_1 * (π * NG (s i + s i_1 + t) (a i) (a i_1))
  have k i := add_pos (h i) (half_pos p)
  --> k : ∀ (i : I), 0 < s i + t / 2
  have := (HI.sum univ fun i=>HI.sum univ fun j=>((NGc (k i) (k j) (a i) (a j)).mul π).mul (q i*q j)).e
  --> this : ∫ (x : Space), ∑ i, ∑ i_1, q i * q i_1 * (π * (NG (s i + t / 2) (a i) x * NG (s i_1 + t / 2) (a i_1) x)) = ∑ i, ∑ i_1, q i * q i_1 * (π * NG (s i + t / 2 + (s i_1 + t / 2)) (a i) (a i_1))
  simp only [add_add_add_comm _ (t/2),add_halves] at this
  --> this : … = ∑ x, ∑ x_1, q x * q x_1 * (π * NG (s x + s x_1 + t) (a x) (a x_1))
  rw [←this]; refine integral_nonneg fun x=>?_
  --> x : Space
  --> ⊢ 0 x ≤ ∑ i, ∑ i_1, q i * q i_1 * (π * (NG (s i + t / 2) (a i) x * NG (s i_1 + t / 2) (a i_1) x))
  refine (mul_nonneg pi_pos.le (mul_self_nonneg (∑ i,q i*NG (s i+t/2) (a i) x))).trans_eq ?_
  --> ⊢ π * ((∑ i, q i * NG (s i + t / 2) (a i) x) * ∑ i, q i * NG (s i + t / 2) (a i) x) = …
  rw [sum_mul_sum]; simp only [mul_sum]; congr! 2; /-> x✝¹ : I;  a✝¹ : x✝¹ ∈ univ;  x✝ : I;  a✝ : x✝ ∈ univ  ⊢ π * (q x✝¹ * NG (s x✝¹ + t / 2) (a x✝¹) x * (q x✝ * NG (s x✝ + t / 2) (a x✝) x)) = q x✝¹ * q x✝ * (π * (NG (s x✝¹ + t / 2) (a x✝¹) x * NG (s x✝ + t / 2) (a x✝) x)) -/ ring
lemma NGe {s:ℝ} (h:0<s) (a:Space) (k:Fin 3) (t c:ℝ) : HI volume (fun x=>NG s a x*exp (t*x k-c)) (exp (t*a k-c+t^2*s/4)) := by
  refine ((NGh h (a+EuclideanSpace.single k (t*s/2))).mul _).cg (fun x=>?_) (mul_one _).symm
  --> x : Space
  --> ⊢ NG s a x * rexp (t * x.ofLp k - c) = rexp (t * a.ofLp k - c + t ^ 2 * s / 4) * NG s (a + EuclideanSpace.single k (t * s / 2)) x
  simp only [NG]; rw [div_mul_eq_mul_div,←mul_div_assoc,←exp_add,←exp_add]; congr 2
  --> ⊢ -‖a - x‖ ^ 2 / s + (t * x.ofLp k - c) = t * a.ofLp k - c + t ^ 2 * s / 4 + -‖a + EuclideanSpace.single k (t * s / 2) - x‖ ^ 2 / s
  fin_cases k <;> simp [nsq] <;> field_simp <;> ring
lemma n1m {s:ℝ} (h:0<s) (b c:ℝ) : ∫ x,n1 s x*((x+b)^2+c)=s/2+b^2+c := by
  have I (n:ℕ) : Integrable fun x=>x^n*n1 s x := by
    simpa [n1,mul_div_assoc] using (integrable_rpow_mul_exp_neg_mul_sq (inv_pos.2 h) (s:=n) (by linarith [n.cast_nonneg (α:=ℝ)])).div_const √(π*s)
  have J (a b c:ℝ) : Integrable fun x=>(a*x^2+b*x+c)*n1 s x := ((((I 2).const_mul a).add ((I 1).const_mul b)).add ((I 0).const_mul c)).congr (.of_forall fun x=>by simp; /-> a x : ℝ  ⊢ a * (x ^ 2 * n1 s x) + b * (x * n1 s x) + c * n1 s x = (a * x ^ 2 + b * x + c) * n1 s x -/ ring)
  have d x : HasDerivAt (fun x=>(-s/2*x+ -s*b)*n1 s x) ((1*x^2+2*b*x+ -s/2)*n1 s x) x :=
    ((((hasDerivAt_id' x).const_mul (-s/2)).add_const _).mul (((hasDerivAt_pow 2 x).const_mul (-s⁻¹)).exp.div_const _)).congr_deriv (by simp [n1]; field_simp; /-> x : ℝ  ⊢ -s + -(2 * x * (-x + -(2 * b))) = 2 * x * (x + 2 * b) + -s -/ ring)
  have z := integral_eq_zero_of_hasDerivAt_of_integrable d (J _ _ _) (by simpa using J 0 (-s/2) (-s*b))
  --> z : ∫ (x : ℝ), (1 * x ^ 2 + 2 * b * x + -s / 2) * n1 s x = 0
  exact (((HI.mk (J _ _ _) z).add ((HI.mk (integrable_of_integral_eq_one (n1i h)) (n1i h)).mul (s/2+b^2+c))).cg (fun x=>by ring) (by ring)).e
lemma NGq {s:ℝ} (h:0<s) (a:Space) (k:Fin 3) (b c:ℝ) : HI volume (fun x=>NG s a x*((x k-b)*(x k-c))) (s/2+(a k-b)*(a k-c)) := by
  have e (b:ℝ) : ∫ x,NG s a x*(x k-b)^2=s/2+(a k-b)^2 := by
    have := NGp s a fun j y=>if j=k then (y-b)^2 else 1
    --> this : (∫ (x : Space), NG s a x * ∏ k_1, if k_1 = k then (x.ofLp k_1 - b) ^ 2 else 1) = ∏ k_1, ∫ (y : ℝ), n1 s y * if k_1 = k then (y + a.ofLp k_1 - b) ^ 2 else 1
    simp only [prod_ite_eq',mem_univ,if_true] at this
    --> this : ∫ (x : Space), NG s a x * (x.ofLp k - b) ^ 2 = ∏ x, ∫ (y : ℝ), n1 s y * if x = k then (y + a.ofLp x - b) ^ 2 else 1
    rw [this,Fintype.prod_eq_single k fun j n=>by simp [n,n1i h]]
    --> ⊢ (∫ (y : ℝ), n1 s y * if k = k then (y + a.ofLp k - b) ^ 2 else 1) = s / 2 + (a.ofLp k - b) ^ 2
    simpa [add_sub_assoc] using n1m h (a k-b) 0
  exact ((HI.mk (.of_integral_ne_zero (by rw [e]; positivity)) (e ((b+c)/2))).add ((NGh h a).mul (-(b-c)^2/4))).cg (fun x=>by ring) (by ring)
lemma gram (n:ℕ) (B:(ℕ→ℝ)→(ℕ→ℝ)→ℝ) (sy:∀ u v,B u v=B v u) (li:∀ u v w c,B (fun i=>u i-c*v i) w=B u w-c*B v w)
    (f:ℕ→ℕ→ℕ→ℝ) (st:∀ t k,f (t+1) k=if k<t+1 then f t k else fun i=>f t k i-B (f t k) (f t t)/B (f t t) (f t t)*f t t i)
    (p:∀ k<n,0<B (f k k) (f k k)) (j k) (hj:j<n) (hk:k<n) : B (f j j) (f k k)/(√(B (f j j) (f j j))*√(B (f k k) (f k k)))=if j=k then 1 else 0 := by
  have H t : t<n → ∀ j<t,∀ k,t≤ k → B (f t k) (f j j)=0 := by
    induction t with
    --> ⊢ 0 < n → ∀ j < 0, ∀ (k : ℕ), 0 ≤ k → B (f 0 k) (f j j) = 0
    | zero => simp
    | succ t ih =>
      --> ih : t < n → ∀ j < t, ∀ (k : ℕ), t ≤ k → B (f t k) (f j j) = 0
      --> ⊢ t + 1 < n → ∀ j < t + 1, ∀ (k : ℕ), t + 1 ≤ k → B (f (t + 1) k) (f j j) = 0
      intro h j hj k hk
      --> hj✝ : j✝ < n;  hk✝ : k✝ < n;  h : t + 1 < n;  hj : j < t + 1;  hk : t + 1 ≤ k
      rw [st,if_neg (by omega),li]
      --> ⊢ B (f t k) (f j j) - B (f t k) (f t t) / B (f t t) (f t t) * B (f t t) (f j j) = 0
      by_cases e:j=t
      --> e : j = t
      · rw [e,div_mul_cancel₀ _ (p t (by omega)).ne',sub_self]
      --> e : ¬j = t
      · rw [ih (by omega) j (by omega) k (by omega),ih (by omega) j (by omega) t le_rfl]; /-> ⊢ 0 - B (f t k) (f t t) / B (f t t) (f t t) * 0 = 0 -/ simp
  rcases lt_trichotomy j k with h|rfl|h
  --> h : j < k
  · rw [sy,H k hk j h k le_rfl]; /-> ⊢ 0 / (√(B (f j j) (f j j)) * √(B (f k k) (f k k))) = if j = k then 1 else 0 -/ simp [h.ne]
  --> hk : j < n
  --> ⊢ B (f j j) (f j j) / (√(B (f j j) (f j j)) * √(B (f j j) (f j j))) = if j = j then 1 else 0
  · simp [mul_self_sqrt (p j hj).le,(p j hj).ne']
  --> h : k < j
  · rw [H j hj k h j le_rfl]; simp [h.ne']

end
section
abbrev Sp := Metric.sphere (0:Space) 1
abbrev sm : Measure Sp := (volume:Measure Space).toSphere
lemma cbm {f:Sp→ℝ} (h:Continuous f) : BM f := ⟨h.measurable,h.bounded_above_of_compact_support (.of_compactSpace f)⟩
macro "si" : tactic => `(tactic| (intros; apply BM.int; apply cbm; fun_prop))
lemma sder {F G:ℝ→Sp→ℝ} (f:Continuous F.uncurry) (g:Continuous G.uncurry) (d:∀ t w,HasDerivAt (F · w) (G t w) t) (t) : HasDerivAt (fun t=>∫ w,F t w ∂sm) (∫ w,G t w ∂sm) t := …  -- left out, as it's proved elsewhere
lemma scon {F:ℝ→Sp→ℝ} (f:Continuous F.uncurry) : Continuous fun t=>∫ w,F t w ∂sm := by
  simpa using continuous_parametric_integral_of_continuous (μ:=sm) f isCompact_univ
lemma polar0 (f:Space→ℝ) : ∫ x,f x=∫ z,f (z.2.1•z.1.1) ∂sm.prod (.volumeIoiPow 2) ∧ (Integrable f → Integrable (fun z=>f (z.2.1•z.1.1)) (sm.prod (.volumeIoiPow 2))) := …  -- left out, as it's proved elsewhere
lemma vip (f:ℝ→ℝ) : ∫ r,f r.1 ∂Measure.volumeIoiPow 2=∫ r in Set.Ioi 0,r^2*f r := …  -- left out, as it's much like another proof
lemma polar {f:Space→ℝ} (h:Integrable f) : ∫ x,f x=∫ r in Set.Ioi (0:ℝ),r^2*∫ w,f (r•w.1) ∂sm := by
  rw [(polar0 f).1,integral_prod_symm _ ((polar0 f).2 h),←vip]
lemma nrw {r:ℝ} (h:0<r) (w:Sp) : ‖r•w.1‖=r := by simp [norm_smul,h.le]
lemma rotI (R:Space≃ₗᵢ[ℝ]Space) (f:Space→ℝ) : ∫ w,f (R w.1) ∂sm=∫ w,f w.1 ∂sm := …  -- left out, as it's proved elsewhere
def ee (k:Fin 3) : Space := EuclideanSpace.single k 1
def SM : Subalgebra ℝ (Space→ℝ) where
  carrier := {f|ContDiff ℝ (⊤:ℕ∞) f}
  mul_mem' := fun {f g} (a:ContDiff ℝ (⊤:ℕ∞) f) (b:ContDiff ℝ (⊤:ℕ∞) g)=>a.mul b
  add_mem' := fun {f g} (a:ContDiff ℝ (⊤:ℕ∞) f) (b:ContDiff ℝ (⊤:ℕ∞) g)=>a.add b
  algebraMap_mem' := fun r=>show ContDiff ℝ (⊤:ℕ∞) (fun _:Space=>r) from contDiff_const
@[fun_prop] lemma SMs (u:SM) : ContDiff ℝ (⊤:ℕ∞) u.1 := u.2
@[fun_prop] lemma SMc (u:SM) : Continuous u.1 := (SMs u).continuous
lemma SMd (u:SM) (x) : DifferentiableAt ℝ u.1 x := (SMs u).differentiable (by simp) x
lemma SMf (u:SM) : Continuous (fderiv ℝ u.1) := (SMs u).continuous_fderiv (by simp)
def vf (k:Fin 3) (x:Space) : Space := x k•ee (k+1)-x (k+1)•ee k
def Lk (k:Fin 3) : Derivation ℝ SM SM := .mk'
  { toFun := fun u=>⟨fun x=>fderiv ℝ u.1 x (vf k x),show ContDiff ℝ (⊤:ℕ∞) (fun x=>fderiv ℝ u.1 x (vf k x)) from ContDiff.clm_apply ((SMs u).fderiv_right (by simp)) (by unfold vf; /-> ⊢ ContDiff ℝ ↑⊤ fun x => x.ofLp k • ee (k + 1) - x.ofLp (k + 1) • ee k -/ fun_prop)⟩
    map_add' := fun u v=>by ext x; /-> x : Space  ⊢ ↑⟨fun x => (fderiv ℝ (↑(u + v)) x) (vf k x), ⋯⟩ x = ↑(⟨fun x => (fderiv ℝ (↑u) x) (vf k x), ⋯⟩ + ⟨fun x => (fderiv ℝ (↑v) x) (vf k x), ⋯⟩) x -/ simp [fderiv_add (SMd u x) (SMd v x)]
    map_smul' := fun c u=>by ext x; simp [fderiv_const_smul (SMd u x)] }
  fun u v=>by ext x; /-> x : Space  ⊢ ↑({ toFun := fun u => ⟨fun x => (fderiv ℝ (↑u) x) (vf k x), ⋯⟩, map_add' := ⋯, map_smul' := ⋯ } (u * v)) x = ↑(u • { toFun := fun u => ⟨fun x => (fderiv ℝ (↑u) x) (vf k x), ⋯⟩, map_add' := ⋯, map_smul' := ⋯ } v + v • { toFun := fun u => ⟨fun x => (fderiv ℝ (↑u) x) (vf k x), ⋯⟩, map_add' := ⋯, map_smul' := ⋯ } u) x -/ simp [fderiv_mul (SMd u x) (SMd v x)]
lemma Lke (k u x) : (Lk k u).1 x=fderiv ℝ u.1 x (vf k x) := rfl
lemma Lk0 (k u) : ∫ w,(Lk k u).1 w.1 ∂sm=0 := by
  let p (x:Space) := x k•ee k+x (k+1)•ee (k+1)
  let R (t:ℝ) (x:Space) := x-p x+(cos t•p x+sin t•vf k x)
  have inv t : ∫ w,u.1 (R t w.1) ∂sm=∫ w,u.1 w.1 ∂sm := by
    let L : Space→ₗᵢ[ℝ]Space :=
      { toFun := R t
        map_add' := fun x y=>by simp only [R,p,vf,PiLp.add_apply]; /-> x y : Space  ⊢ (long) -/ module
        map_smul' := fun c x=>by simp only [R,p,vf,PiLp.smul_apply,smul_eq_mul,RingHom.id_apply]; /-> c : ℝ;  x : Space  ⊢ c • x - ((c * x.ofLp k) • ee k + (c * x.ofLp (k + 1)) • ee (k + 1)) + (cos t • ((c * x.ofLp k) • ee k + (c * x.ofLp (k + 1)) • ee (k + 1)) + sin t • ((c * x.ofLp k) • ee (k + 1) - (c * x.ofLp (k + 1)) • ee k)) = c • (x - (x.ofLp k • ee k + x.ofLp (k + 1) • ee (k + 1)) + (cos t • (x.ofLp k • ee k + x.ofLp (k + 1) • ee (k + 1)) + sin t • (x.ofLp k • ee (k + 1) - x.ofLp (k + 1) • ee k))) -/ module
        norm_map' := fun x=>by
          --> x : Space  ⊢ ‖{ toFun := R t, map_add' := ⋯, map_smul' := ⋯ } x‖ = ‖x‖
          change ‖R t x‖=_
          --> ⊢ ‖R t x‖ = ‖x‖
          rw [←sq_eq_sq₀ (norm_nonneg _) (norm_nonneg _),nsq,nsq]
          --> ⊢ (R t x).ofLp 0 ^ 2 + (R t x).ofLp 1 ^ 2 + (R t x).ofLp 2 ^ 2 = x.ofLp 0 ^ 2 + x.ofLp 1 ^ 2 + x.ofLp 2 ^ 2
          have := sin_sq_add_cos_sq t
          --> this : sin t ^ 2 + cos t ^ 2 = 1
          simp only [R,p,vf,ee]; clear R p
          fin_cases k <;> simp <;> grind }
    exact rotI (L.toLinearIsometryEquiv rfl) u.1
  have c := SMf u
  --> c : Continuous (fderiv ℝ ↑u)
  have d := sder (F:=fun t w=>u.1 (R t w)) (G:=fun t w=>fderiv ℝ u.1 (R t w) ((-sin t)•p w+cos t•vf k w)) ((SMc u).comp (by simp only [R,p,vf]; fun_prop)) ((c.comp (by simp only [R,p,vf]; fun_prop)).clm_apply (by simp only [p,vf]; /-> ⊢ Continuous fun x => -sin x.1 • ((↑x.2).ofLp k • ee k + (↑x.2).ofLp (k + 1) • ee (k + 1)) + cos x.1 • ((↑x.2).ofLp k • ee (k + 1) - (↑x.2).ofLp (k + 1) • ee k) -/ fun_prop))
    (fun t w=>(SMd u _).hasFDerivAt.comp_hasDerivAt t ((((hasDerivAt_cos t).smul_const _).add ((hasDerivAt_sin t).smul_const _)).const_add _)) 0
  --> d : HasDerivAt (fun t => ∫ (w : ↑Sp), ↑u (R t ↑w) ∂sm) (∫ (w : ↑Sp), (fderiv ℝ (↑u) (R 0 ↑w)) (-sin 0 • p ↑w + cos 0 • vf k ↑w) ∂sm) 0
  simp only [inv] at d
  --> d : HasDerivAt (fun t => ∫ (w : ↑Sp), ↑u ↑w ∂sm) … 0
  simpa [R,Lke] using d.unique (hasDerivAt_const _ _)
abbrev HS := Lp ℝ 2 sm
def rs : SM→ₐ[ℝ]C(Sp,ℝ) where
  toFun u := ⟨fun w=>u.1 w,(SMc u).comp continuous_subtype_val⟩
  map_one' := rfl
  map_zero' := rfl
  map_mul' _ _ := rfl
  map_add' _ _ := rfl
  commutes' _ := rfl
def JJ : SM→ₗ[ℝ]HS := (ContinuousMap.toLp 2 sm ℝ).toLinearMap∘ₗrs.toLinearMap
lemma Ji (u v) : inner ℝ (JJ u) (JJ v)=∫ w,u.1 w.1*v.1 w.1 ∂sm := by
  rw [real_inner_comm]; /-> ⊢ inner ℝ (JJ v) (JJ u) = ∫ (w : ↑Sp), ↑u ↑w * ↑v ↑w ∂sm -/ exact ContinuousMap.inner_toLp sm (rs v) (rs u)
lemma Las (k u v) : inner ℝ (JJ (Lk k u)) (JJ v)= -inner ℝ (JJ u) (JJ (Lk k v)) := by
  rw [Ji,Ji,eq_neg_iff_add_eq_zero,←integral_add (by si) (by si),←Lk0 k (u*v)]
  --> ⊢ ∫ (a : ↑Sp), ↑((Lk k) u) ↑a * ↑v ↑a + ↑u ↑a * ↑((Lk k) v) ↑a ∂sm = ∫ (w : ↑Sp), ↑((Lk k) (u * v)) ↑w ∂sm
  congr 1; ext w; simp; /-> w : ↑Sp  ⊢ ↑((Lk k) u) ↑w * ↑v ↑w + ↑u ↑w * ↑((Lk k) v) ↑w = ↑u ↑w * ↑((Lk k) v) ↑w + ↑v ↑w * ↑((Lk k) u) ↑w -/ ring
def La : SM→ₗ[ℝ]SM := -∑ k,(Lk k).toLinearMap∘ₗ(Lk k).toLinearMap
lemma Lae (u) : La u= -∑ k,Lk k (Lk k u) := by simp [La]
lemma Lai (u v) : inner ℝ (JJ (La u)) (JJ v)=∑ k,inner ℝ (JJ (Lk k u)) (JJ (Lk k v)) := by
  simp only [Lae,map_neg,map_sum,inner_neg_left,sum_inner,Las _ _ v,sum_neg_distrib,neg_neg]
def XX (k:Fin 3) : SM := ⟨fun x=>x k,show ContDiff ℝ (⊤:ℕ∞) (fun x:Space=>x k) by fun_prop⟩
lemma XXe (k x) : (XX k).1 x=x k := rfl
lemma LX (k j) : Lk k (XX j)=(if j=k+1 then XX k else 0)-(if j=k then XX (k+1) else 0) := by
  ext x; rw [Lke,show (XX j).1=EuclideanSpace.proj (𝕜:=ℝ) j from rfl,ContinuousLinearMap.fderiv]
  --> x : Space
  --> ⊢ (EuclideanSpace.proj j) (vf k x) = ↑((if j = k + 1 then XX k else 0) - if j = k then XX (k + 1) else 0) x
  fin_cases k <;> fin_cases j <;> simp [vf,ee,XXe]
lemma Jx {u v:SM} (h:∀ x:Space,x 0^2+x 1^2+x 2^2=1 → u.1 x=v.1 x) : JJ u=JJ v :=
  congrArg (ContinuousMap.toLp 2 sm ℝ) (show rs u=rs v from ContinuousMap.ext fun w=>h w (by rw [←nsq]; /-> ⊢ ‖↑w‖ ^ 2 = 1 -/ simp))
def mo (a b c:ℕ) : SM := XX 0^a*XX 1^b*XX 2^c
lemma Lmo (a b c:ℕ) : JJ (La (mo a b c))=JJ ((((a+b+c:ℕ):ℝ)*((a+b+c:ℕ)+1))•mo a b c-((a*(a-1))•mo (a-1-1) b c+(b*(b-1))•mo a (b-1-1) c+(c*(c-1))•mo a b (c-1-1))) := by
  refine Jx fun x h=>?_
  --> x : Space;  h : x.ofLp 0 ^ 2 + x.ofLp 1 ^ 2 + x.ofLp 2 ^ 2 = 1  ⊢ ↑(La (mo a b c)) x = ↑… x
  have P (a:ℕ) (j) : ∃ p q:SM,(∀ k,Lk k (XX j^a)=p*Lk k (XX j)) ∧ (∀ k,Lk k p=q*Lk k (XX j)) ∧ x j*p.1 x=a*x j^a ∧ x j^2*q.1 x=a*(a-1)*x j^a ∧ q.1 x=a*(a-1:ℕ)*x j^(a-1-1) := by
    refine ⟨a•XX j^(a-1),a•(a-1)•XX j^(a-1-1),fun k=>by simp [mul_assoc],fun k=>by simp [mul_assoc],?_,?_,by simp [XXe,mul_assoc]⟩
    --> ⊢ x.ofLp j * ↑(a • XX j ^ (a - 1)) x = ↑a * x.ofLp j ^ a
    · rcases a with _|a <;> simp [XXe]; /-> ⊢ x.ofLp j * ((↑a + 1) * x.ofLp j ^ a) = (↑a + 1) * x.ofLp j ^ (a + 1) -/ ring
    --> ⊢ x.ofLp j ^ 2 * ↑(a • (a - 1) • XX j ^ (a - 1 - 1)) x = ↑a * (↑a - 1) * x.ofLp j ^ a
    · rcases a with _|_|a <;> simp [XXe]; /-> ⊢ x.ofLp j ^ 2 * ((↑a + 1 + 1) * ((↑a + 1) * x.ofLp j ^ a)) = (↑a + 1 + 1) * (↑a + 1) * x.ofLp j ^ (a + 1 + 1) -/ ring
  obtain ⟨p,q,a1,a2,a3,a4,a5⟩:=P a 0
  --> p q : ↥SM;  a1 : ∀ (k : Fin 3), (Lk k) (XX 0 ^ a) = p * (Lk k) (XX 0)
  --> a2 : ∀ (k : Fin 3), (Lk k) p = q * (Lk k) (XX 0);  a3 : x.ofLp 0 * ↑p x = ↑a * x.ofLp 0 ^ a
  --> a4 : x.ofLp 0 ^ 2 * ↑q x = ↑a * (↑a - 1) * x.ofLp 0 ^ a
  --> a5 : ↑q x = ↑a * ↑(a - 1) * x.ofLp 0 ^ (a - 1 - 1)
  obtain ⟨p',q',b1,b2,b3,b4,b5⟩:=P b 1
  --> p' q' : ↥SM;  b1 : ∀ (k : Fin 3), (Lk k) (XX 1 ^ b) = p' * (Lk k) (XX 1)
  --> b2 : ∀ (k : Fin 3), (Lk k) p' = q' * (Lk k) (XX 1);  b3 : x.ofLp 1 * ↑p' x = ↑b * x.ofLp 1 ^ b
  --> b4 : x.ofLp 1 ^ 2 * ↑q' x = ↑b * (↑b - 1) * x.ofLp 1 ^ b
  --> b5 : ↑q' x = ↑b * ↑(b - 1) * x.ofLp 1 ^ (b - 1 - 1)
  obtain ⟨p'',q'',c1,c2,c3,c4,c5⟩:=P c 2
  --> p'' q'' : ↥SM;  c1 : ∀ (k : Fin 3), (Lk k) (XX 2 ^ c) = p'' * (Lk k) (XX 2)
  --> c2 : ∀ (k : Fin 3), (Lk k) p'' = q'' * (Lk k) (XX 2);  c3 : x.ofLp 2 * ↑p'' x = ↑c * x.ofLp 2 ^ c
  --> c4 : x.ofLp 2 ^ 2 * ↑q'' x = ↑c * (↑c - 1) * x.ofLp 2 ^ c
  --> c5 : ↑q'' x = ↑c * ↑(c - 1) * x.ofLp 2 ^ (c - 1 - 1)
  simp [-Derivation.leibniz_pow,Lae,mo,Fin.sum_univ_three,a1,a2,b1,b2,c1,c2,LX,XXe]
  linear_combination x 1^b*x 2^c*(2*a3+a4-a5-q.1 x*h)+x 0^a*x 2^c*(2*b3+b4-b5-q'.1 x*h)+x 0^a*x 1^b*(2*c3+c4-c5-q''.1 x*h)+2*x 2^c*(x 1*p'.1 x*a3+a*x 0^a*b3)+2*x 1^b*(x 2*p''.1 x*a3+a*x 0^a*c3)+2*x 0^a*(x 2*p''.1 x*b3+b*x 1^b*c3)
def Eg (l:ℕ) : Submodule ℝ HS := (LinearMap.eqLocus (JJ∘ₗLa) (((l:ℝ)*(l+1))•JJ)).map JJ
lemma Egm {l v} : v∈Eg l ↔ ∃ u,JJ (La u)=((l:ℝ)*(l+1))•JJ u ∧ JJ u=v := Iff.rfl
def hm (l m:ℕ) : SM := if l=0 then 1 else if l=1 then [XX 0,XX 1,XX 2].getD m 0 else [XX 0*XX 1,XX 0*XX 2,XX 1*XX 2,XX 0*XX 0-XX 1*XX 1,XX 0*XX 0-XX 2*XX 2].getD m 0
def Eh (l:ℕ) : Submodule ℝ HS := Submodule.span ℝ (Set.range fun m:Fin (2*l+1)=>JJ (hm l m))
instance (l) : FiniteDimensional ℝ (Eh l) := FiniteDimensional.span_of_finite _ (Set.finite_range _)
lemma Ehg {l} (h:l<3) : Eh l≤ Eg l := by
  apply Submodule.span_le.2; rintro _ ⟨⟨m,k⟩,rfl⟩
  --> m : ℕ;  k : m < 2 * l + 1  ⊢ (fun m => JJ (hm l ↑m)) ⟨m, k⟩ ∈ ↑(Eg l)
  refine Egm.2 ⟨_,?_,rfl⟩
  --> ⊢ JJ (La (hm l ↑⟨m, k⟩)) = (↑l * (↑l + 1)) • JJ (hm l ↑⟨m, k⟩)
  rw [←map_smul]; refine Jx fun x _=>?_
  --> x : Space;  x✝ : x.ofLp 0 ^ 2 + x.ofLp 1 ^ 2 + x.ofLp 2 ^ 2 = 1
  --> ⊢ ↑(La (hm l ↑⟨m, k⟩)) x = ↑((↑l * (↑l + 1)) • hm l ↑⟨m, k⟩) x
  dsimp only
  --> ⊢ ↑(La (hm l m)) x = ↑((↑l * (↑l + 1)) • hm l m) x
  interval_cases l <;> interval_cases m <;> simp [hm,Lae,Fin.sum_univ_three,LX,XXe] <;> ring
def Et (l) := if l<3 then Eh l else Eg l
lemma Etg (l) : Et l≤ Eg l := by unfold Et; split_ifs with h; /-> h : l < 3  ⊢ Eh l ≤ Eg l -/ exacts [Ehg h,le_rfl]
lemma evn {l m:ℕ} (h:l≠m) : (l:ℝ)*(l+1)-m*(m+1)≠0 := by
  rw [show (l:ℝ)*(l+1)-m*(m+1)=(l-m)*(l+m+1) by ring]; exact mul_ne_zero (sub_ne_zero.2 (mod_cast h)) (by positivity)
lemma Ego {l m u v} (a:u∈Eg l) (b:v∈Eg m) (h:l≠m) : inner ℝ u v=0 := by
  obtain ⟨u,a1,rfl⟩:=Egm.1 a; obtain ⟨v,b1,rfl⟩:=Egm.1 b
  --> u : ↥SM;  a1 : JJ (La u) = (↑l * (↑l + 1)) • JJ u;  a : JJ u ∈ Eg l;  v : ↥SM
  --> b1 : JJ (La v) = (↑m * (↑m + 1)) • JJ v;  b : JJ v ∈ Eg m  ⊢ inner ℝ (JJ u) (JJ v) = 0
  have : inner ℝ (JJ (La u)) (JJ v)=inner ℝ (JJ (La v)) (JJ u) := by rw [Lai,Lai]; /-> ⊢ ∑ k, inner ℝ (JJ ((Lk k) u)) (JJ ((Lk k) v)) = ∑ k, inner ℝ (JJ ((Lk k) v)) (JJ ((Lk k) u)) -/ exact sum_congr rfl fun _ _=>real_inner_comm _ _
  rw [a1,b1,real_inner_smul_left,real_inner_smul_left,real_inner_comm (JJ u) (JJ v)] at this
  --> this : ↑l * (↑l + 1) * inner ℝ (JJ u) (JJ v) = ↑m * (↑m + 1) * inner ℝ (JJ u) (JJ v)
  apply mul_left_cancel₀ (evn h); /-> ⊢ (↑l * (↑l + 1) - ↑m * (↑m + 1)) * inner ℝ (JJ u) (JJ v) = (↑l * (↑l + 1) - ↑m * (↑m + 1)) * 0 -/ linarith
lemma mog (d a b c:ℕ) (h:a+b+c<d) : JJ (mo a b c)∈⨆ l<d,Et l := by
  induction d generalizing a b c with
  --> h : a + b + c < 0  ⊢ JJ (mo a b c) ∈ ⨆ l, ⨆ (_ : l < 0), Et l
  | zero => omega
  | succ d ih =>
  --> ih : ∀ (a b c : ℕ), a + b + c < d → JJ (mo a b c) ∈ ⨆ l, ⨆ (_ : l < d), Et l;  h : a + b + c < d + 1
  --> ⊢ JJ (mo a b c) ∈ ⨆ l, ⨆ (_ : l < d + 1), Et l
  have le : (⨆ l<d,Et l)≤ ⨆ l<d+1,Et l := biSup_mono fun _ _=>by omega
  have el l (h:l<d+1) : Et l≤ ⨆ l<d+1,Et l := le_biSup Et h
  by_cases e:a+b+c<d
  --> e : a + b + c < d
  · exact le (ih _ _ _ e)
  --> e : ¬a + b + c < d
  have e : a+b+c=d := by omega
  by_cases s:d<3
  --> s : d < 3
  · have K (t:ℝ) (w:List ℝ) (k:JJ (mo a b c)=JJ (t•hm 0 0+∑ m∈range (2*d+1),w.getD m 0•hm d m)) : JJ (mo a b c)∈⨆ l<d+1,Et l := by
      have Q l m (h:l<d+1) (k:m<2*l+1) : JJ (hm l m)∈⨆ l<d+1,Et l := el l h (by rw [Et,if_pos (by omega)]; /-> l m : ℕ;  h : l < d + 1;  k : m < 2 * l + 1  ⊢ JJ (hm l m) ∈ Eh l -/ exact Submodule.subset_span ⟨⟨m,k⟩,rfl⟩)
      simp only [k,map_add,map_sum,map_smul]
      --> ⊢ t • JJ (hm 0 0) + ∑ x ∈ range (2 * d + 1), w.getD x 0 • JJ (hm d x) ∈ ⨆ l, ⨆ (_ : l < d + 1), Et l
      exact add_mem (Submodule.smul_mem _ _ (Q 0 0 (by omega) (by omega))) (sum_mem fun m h=>Submodule.smul_mem _ _ (Q _ _ (by omega) (mem_range.1 h)))
    subst e
    --> ih : ∀ (a_1 b_1 c_1 : ℕ), a_1 + b_1 + c_1 < a + b + c → JJ (mo a_1 b_1 c_1) ∈ ⨆ l, ⨆ (_ : l < a + b + c), Et l
    --> h : a + b + c < a + b + c + 1
    --> le : ⨆ l, ⨆ (_ : l < a + b + c), Et l ≤ ⨆ l, ⨆ (_ : l < a + b + c + 1), Et l
    --> el : ∀ l < a + b + c + 1, Et l ≤ ⨆ l, ⨆ (_ : l < a + b + c + 1), Et l;  e : ¬a + b + c < a + b + c
    --> s : a + b + c < 3
    --> K : ∀ (t : ℝ) (w : List ℝ), JJ (mo a b c) = JJ (t • hm 0 0 + ∑ m ∈ range (2 * (a + b + c) + 1), w.getD m 0 • hm (a + b + c) m) → JJ (mo a b c) ∈ ⨆ l, ⨆ (_ : l < a + b + c + 1), Et l
    --> ⊢ JJ (mo a b c) ∈ ⨆ l, ⨆ (_ : l < a + b + c + 1), Et l
    apply K (if a=2∨b=2∨c=2 then 1/3 else 0) (if a=2 then [0,0,0,1/3,1/3] else if b=2 then [0,0,0,-2/3,1/3] else if c=2 then [0,0,0,1/3,-2/3] else if a+b+c=2 then [a*b,a*c,b*c] else [1-b-c,b,c])
    --> ⊢ JJ (mo a b c) = JJ ((if a = 2 ∨ b = 2 ∨ c = 2 then 1 / 3 else 0) • hm 0 0 + ∑ m ∈ range (2 * (a + b + c) + 1), (if a = 2 then [0, 0, 0, 1 / 3, 1 / 3] else if b = 2 then [0, 0, 0, -2 / 3, 1 / 3] else if c = 2 then [0, 0, 0, 1 / 3, -2 / 3] else if a + b + c = 2 then [↑a * ↑b, ↑a * ↑c, ↑b * ↑c] else [1 - ↑b - ↑c, ↑b, ↑c]).getD m 0 • hm (a + b + c) m)
    refine Jx fun x hx=>?_
    --> x : Space;  hx : x.ofLp 0 ^ 2 + x.ofLp 1 ^ 2 + x.ofLp 2 ^ 2 = 1  ⊢ ↑(mo a b c) x = ↑… x
    clear K el le ih
    have : a<3 := by omega
    have : b<3 := by omega
    have : c<3 := by omega
    interval_cases a <;> interval_cases b <;> interval_cases c <;> first | omega | (simp [mo,hm,sum_range_succ,XXe] <;> linarith)
  --> s : ¬d < 3
  have sol q (h:q∈⨆ l<d,Et l) : ∃ w,JJ w∈(⨆ l<d,Et l) ∧ JJ (La w)=((d:ℝ)*(d+1))•JJ w-q := by
    rw [iSup_subtype'] at h
    --> h : q ∈ ⨆ x, Et ↑x
    induction h using Submodule.iSup_induction' with
    | mem l q h =>
      --> l : { l // l < d };  h : q ∈ Et ↑l
      obtain ⟨u,k,rfl⟩:=Egm.1 (Etg _ h)
      --> u : ↥SM;  k : JJ (La u) = (↑↑l * (↑↑l + 1)) • JJ u;  h : JJ u ∈ Et ↑l
      --> ⊢ ∃ w, JJ w ∈ ⨆ l, ⨆ (_ : l < d), Et l ∧ JJ (La w) = (↑d * (↑d + 1)) • JJ w - JJ u
      refine ⟨((d:ℝ)*(d+1)-l.1*(l.1+1))⁻¹•u,by rw [map_smul]; exact Submodule.smul_mem _ _ (Submodule.mem_iSup_of_mem l.1 (Submodule.mem_iSup_of_mem l.2 h)),?_⟩
      --> ⊢ JJ (La ((↑d * (↑d + 1) - ↑↑l * (↑↑l + 1))⁻¹ • u)) = (↑d * (↑d + 1)) • JJ ((↑d * (↑d + 1) - ↑↑l * (↑↑l + 1))⁻¹ • u) - JJ u
      simp only [map_smul,k]; match_scalars; /-> ⊢ (↑d * (↑d + 1) - ↑↑l * (↑↑l + 1))⁻¹ * (↑↑l * (↑↑l + 1) * 1) = ↑d * (↑d + 1) * ((↑d * (↑d + 1) - ↑↑l * (↑↑l + 1))⁻¹ * 1) - 1 -/ linear_combination -mul_inv_cancel₀ (evn l.2.ne')
    --> h : a + b + c < d + 1
    --> ⊢ ∃ w, JJ w ∈ ⨆ l, ⨆ (_ : l < d), Et l ∧ JJ (La w) = (↑d * (↑d + 1)) • JJ w - 0
    | zero => exact ⟨0,by simp,by simp⟩
    | add x y _ _ p q =>
      --> h : a + b + c < d + 1;  x y : ↥HS;  hx✝ : x ∈ ⨆ i, Et ↑i;  hy✝ : y ∈ ⨆ i, Et ↑i
      --> p : ∃ w, JJ w ∈ ⨆ l, ⨆ (_ : l < d), Et l ∧ JJ (La w) = (↑d * (↑d + 1)) • JJ w - x
      --> q : ∃ w, JJ w ∈ ⨆ l, ⨆ (_ : l < d), Et l ∧ JJ (La w) = (↑d * (↑d + 1)) • JJ w - y
      --> ⊢ ∃ w, JJ w ∈ ⨆ l, ⨆ (_ : l < d), Et l ∧ JJ (La w) = (↑d * (↑d + 1)) • JJ w - (x + y)
      obtain ⟨u,a,b⟩:=p; obtain ⟨v,c,e⟩:=q
      --> h : a✝ + b✝ + c✝ < d + 1;  e✝¹ : ¬a✝ + b✝ + c✝ < d;  e✝ : a✝ + b✝ + c✝ = d;  q : ↥HS;  u : ↥SM
      --> a : JJ u ∈ ⨆ l, ⨆ (_ : l < d), Et l;  b : JJ (La u) = (↑d * (↑d + 1)) • JJ u - x;  v : ↥SM
      --> c : JJ v ∈ ⨆ l, ⨆ (_ : l < d), Et l;  e : JJ (La v) = (↑d * (↑d + 1)) • JJ v - y
      exact ⟨u+v,by rw [map_add]; exact add_mem a c,by simp only [map_add,b,e]; /-> ⊢ (↑d * (↑d + 1)) • JJ u - x + ((↑d * (↑d + 1)) • JJ v - y) = (↑d * (↑d + 1)) • (JJ u + JJ v) - (x + y) -/ module⟩
  have z (n:ℕ) (v:HS) (h:0<n → v∈⨆ l<d,Et l) : (n*(n-1))•v∈⨆ l<d,Et l := by
    rcases n.eq_zero_or_pos with k|k
    --> k : n = 0
    · simp [k]
    --> k : n > 0
    · exact nsmul_mem (h k) _
  obtain ⟨w,p,q⟩ := sol _ (add_mem (add_mem (z a _ fun _=>ih (a-1-1) b c (by omega)) (z b _ fun _=>ih a (b-1-1) c (by omega))) (z c _ fun _=>ih a b (c-1-1) (by omega)))
  --> w : ↥SM;  p : JJ w ∈ ⨆ l, ⨆ (_ : l < d), Et l
  --> q : JJ (La w) = (↑d * (↑d + 1)) • JJ w - ((a * (a - 1)) • JJ (mo (a - 1 - 1) b c) + (b * (b - 1)) • JJ (mo a (b - 1 - 1) c) + (c * (c - 1)) • JJ (mo a b (c - 1 - 1)))
  have : JJ (mo a b c-w)∈Et d := by
    rw [Et,if_neg s]; refine Egm.2 ⟨_,?_,rfl⟩
    --> ⊢ JJ (La (mo a b c - w)) = (↑d * (↑d + 1)) • JJ (mo a b c - w)
    simp only [map_sub,Lmo,q,e,map_add,map_smul,map_nsmul]; /-> ⊢ (↑d * (↑d + 1)) • JJ (mo a b c) - ((a * (a - 1)) • JJ (mo (a - 1 - 1) b c) + (b * (b - 1)) • JJ (mo a (b - 1 - 1) c) + (c * (c - 1)) • JJ (mo a b (c - 1 - 1))) - ((↑d * (↑d + 1)) • JJ w - ((a * (a - 1)) • JJ (mo (a - 1 - 1) b c) + (b * (b - 1)) • JJ (mo a (b - 1 - 1) c) + (c * (c - 1)) • JJ (mo a b (c - 1 - 1)))) = (↑d * (↑d + 1)) • (JJ (mo a b c) - JJ w) -/ module
  simpa using add_mem (el d (by omega) this) (le p)
lemma Etd : Dense ((⨆ l,Et l:Submodule ℝ HS):Set HS) := by
  let A := (rs.comp (MvPolynomial.aeval XX)).range
  have s := ContinuousMap.subalgebra_topologicalClosure_eq_top_of_separatesPoints A (by
    --> ⊢ A.SeparatesPoints
    intro x y h
    --> x y : ↑Sp;  h : x ≠ y  ⊢ ∃ f ∈ (fun f => ⇑f) '' ↑A, f x ≠ f y
    obtain ⟨k,e⟩ : ∃ k,x.1 k≠y.1 k := by contrapose! h; ext k; /-> h : ∀ (k : Fin 3), (↑x).ofLp k = (↑y).ofLp k;  k : Fin 3  ⊢ (↑x).ofLp k = (↑y).ofLp k -/ exact h k
    exact ⟨_,⟨rs (XX k),⟨.X k,by simp⟩,rfl⟩,e⟩)
  --> s : A.topologicalClosure = ⊤
  have d : Dense (A:Set C(Sp,ℝ)) := fun x=>show x∈A.topologicalClosure by rw [s]; /-> ⊢ x ∈ ⊤ -/ trivial
  refine ((ContinuousMap.toLp_denseRange ℝ sm ℝ (p:=2) (by simp)).dense_image (ContinuousLinearMap.continuous _) d).mono ?_
  --> ⊢ ⇑(ContinuousMap.toLp 2 sm ℝ) '' ↑A ⊆ ↑(⨆ l, Et l)
  rintro _ ⟨_,⟨p,rfl⟩,rfl⟩
  --> p : MvPolynomial (Fin 3) ℝ
  --> ⊢ (ContinuousMap.toLp 2 sm ℝ) ((rs.comp (MvPolynomial.aeval XX)).toRingHom p) ∈ ↑(⨆ l, Et l)
  change JJ (MvPolynomial.aeval XX p)∈⨆ l,Et l
  induction p using MvPolynomial.induction_on' with
  --> q : MvPolynomial (Fin 3) ℝ;  a : JJ ((MvPolynomial.aeval XX) p) ∈ ⨆ l, Et l
  --> b : JJ ((MvPolynomial.aeval XX) q) ∈ ⨆ l, Et l  ⊢ JJ ((MvPolynomial.aeval XX) (p + q)) ∈ ⨆ l, Et l
  | add p q a b => simp only [map_add]; /-> ⊢ JJ ((MvPolynomial.aeval XX) p) + JJ ((MvPolynomial.aeval XX) q) ∈ ⨆ l, Et l -/ exact add_mem a b
  | monomial n c =>
    --> n : Fin 3 →₀ ℕ;  c : ℝ  ⊢ JJ ((MvPolynomial.aeval XX) ((MvPolynomial.monomial n) c)) ∈ ⨆ l, Et l
    rw [MvPolynomial.aeval_monomial,←Algebra.smul_def,map_smul,Finsupp.prod_pow,Fin.prod_univ_three]
    --> ⊢ c • JJ (XX 0 ^ n 0 * XX 1 ^ n 1 * XX 2 ^ n 2) ∈ ⨆ l, Et l
    exact Submodule.smul_mem _ _ (iSup₂_le_iSup _ Et (mog _ _ _ _ (Nat.lt_succ_self _)))
abbrev YI := (l:Fin 3)×Fin (Module.finrank ℝ (Eh l))
lemma Ycard (f:Fin 3→ℝ) (h:∀ l,0≤ f l) : ∑ y:YI,f y.1≤ ∑ l:Fin 3,(2*(l.1:ℝ)+1)*f l := by
  rw [Fintype.sum_sigma]; refine sum_le_sum fun l _=>?_
  --> l : Fin 3;  x✝ : l ∈ univ  ⊢ ∑ y, f ⟨l, y⟩.fst ≤ (2 * ↑↑l + 1) * f l
  have : Module.finrank ℝ (Eh l)≤ 2*l.1+1 := (finrank_range_le_card _).trans (by simp)
  simp only [sum_const,card_univ,Fintype.card_fin,nsmul_eq_mul]; /-> ⊢ ↑(Module.finrank ℝ ↥(Eh ↑l)) * f l ≤ (2 * ↑↑l + 1) * f l -/ exact mul_le_mul_of_nonneg_right (mod_cast this) (h l)
def Yv (y:YI) : HS := (stdOrthonormalBasis ℝ (Eh y.1) y.2).1
lemma Yg (y) : Yv y∈Eg y.1 := Ehg y.1.2 (Subtype.prop _)
def YY (y:YI) : SM := (Egm.1 (Yg y)).choose
lemma JY (y) : JJ (YY y)=Yv y := (Egm.1 (Yg y)).choose_spec.2
lemma Yon : ON sm fun y w=>(YY y).1 w.1 := by
  refine ⟨fun y=>cbm (by fun_prop),fun ⟨l,i⟩ ⟨m,j⟩=>?_⟩
  --> x✝¹ x✝ : YI;  l : Fin 3;  i : Fin (Module.finrank ℝ ↥(Eh ↑l));  m : Fin 3
  --> j : Fin (Module.finrank ℝ ↥(Eh ↑m))
  --> ⊢ ∫ (x : ↑Sp), ↑(YY ⟨l, i⟩) ↑x * ↑(YY ⟨m, j⟩) ↑x ∂sm = if ⟨l, i⟩ = ⟨m, j⟩ then 1 else 0
  rw [←Ji,JY,JY]
  --> ⊢ inner ℝ (Yv ⟨l, i⟩) (Yv ⟨m, j⟩) = if ⟨l, i⟩ = ⟨m, j⟩ then 1 else 0
  by_cases e:l=m
  --> e : l = m
  · subst e; refine (orthonormal_iff_ite.1 (stdOrthonormalBasis ℝ (Eh l)).orthonormal i j).trans ?_; /-> j : Fin (Module.finrank ℝ ↥(Eh ↑l))  ⊢ (if i = j then 1 else 0) = if ⟨l, i⟩ = ⟨l, j⟩ then 1 else 0 -/ simp
  --> e : ¬l = m
  · rw [Ego (Yg _) (Yg _) (Fin.val_injective.ne e)]; /-> ⊢ 0 = if ⟨l, i⟩ = ⟨m, j⟩ then 1 else 0 -/ simp [e]
lemma dual (u:SM) (s:Finset ℕ) (v:ℕ→HS) (h:∀ l,v l∈Eg l) : ∑ l∈s,(l:ℝ)*(l+1)*(2*inner ℝ (v l) (JJ u)-inner ℝ (v l) (v l))≤ inner ℝ (JJ (La u)) (JJ u) := by
  choose w a b using fun l=>Egm.1 (h l)
  --> w : ℕ → ↥SM;  a : ∀ (l : ℕ), JJ (La (w l)) = (↑l * (↑l + 1)) • JJ (w l)
  --> b : ∀ (l : ℕ), JJ (w l) = v l
  have K (z:SM) : 2*inner ℝ (JJ (La z)) (JJ u)-inner ℝ (JJ (La z)) (JJ z)≤ inner ℝ (JJ (La u)) (JJ u) := by
    simp only [Lai,mul_sum,←sum_sub_distrib]; refine sum_le_sum fun k _=>?_
    --> k : Fin 3;  x✝ : k ∈ univ
    --> ⊢ 2 * inner ℝ (JJ ((Lk k) z)) (JJ ((Lk k) u)) - inner ℝ (JJ ((Lk k) z)) (JJ ((Lk k) z)) ≤ inner ℝ (JJ ((Lk k) u)) (JJ ((Lk k) u))
    have := real_inner_self_nonneg (x:=JJ (Lk k z)-JJ (Lk k u))
    --> this : 0 ≤ inner ℝ (JJ ((Lk k) z) - JJ ((Lk k) u)) (JJ ((Lk k) z) - JJ ((Lk k) u))
    rw [real_inner_sub_sub_self] at this; /-> this : 0 ≤ inner ℝ (JJ ((Lk k) z)) (JJ ((Lk k) z)) - 2 * inner ℝ (JJ ((Lk k) z)) (JJ ((Lk k) u)) + inner ℝ (JJ ((Lk k) u)) (JJ ((Lk k) u)) -/ linarith
  refine le_trans (le_of_eq ?_) (K (∑ l∈s,w l))
  --> ⊢ … = 2 * inner ℝ (JJ (La (∑ l ∈ s, w l))) (JJ u) - inner ℝ (JJ (La (∑ l ∈ s, w l))) (JJ (∑ l ∈ s, w l))
  simp only [map_sum,a,b,sum_inner,real_inner_smul_left,mul_sum,←sum_sub_distrib]
  --> ⊢ … = ∑ x ∈ s, (2 * (↑x * (↑x + 1) * inner ℝ (v x) (JJ u)) - ↑x * (↑x + 1) * inner ℝ (v x) (∑ x ∈ s, v x))
  refine sum_congr rfl fun l k=>?_
  --> l : ℕ;  k : l ∈ s
  --> ⊢ … = 2 * (↑l * (↑l + 1) * inner ℝ (v l) (JJ u)) - ↑l * (↑l + 1) * inner ℝ (v l) (∑ x ∈ s, v x)
  rw [inner_sum,sum_eq_single_of_mem l k fun m _ n=>Ego (h l) (h m) n.symm]; /-> ⊢ … = … - ↑l * (↑l + 1) * inner ℝ (v l) (v l) -/ ring
lemma spoin (u:SM) : 12*inner ℝ (JJ u) (JJ u)+∑ y:YI,((y.1.1:ℝ)*(y.1.1+1)-12)*inner ℝ (Yv y) (JJ u)^2≤ inner ℝ (JJ (La u)) (JJ u) := by
  let p l : HS := (Eh l).starProjection (JJ u)
  have pm l : p l∈Eh l := Submodule.starProjection_apply_mem _ _
  have pi l v (h:v∈Eh l) : inner ℝ v (JJ u)=inner ℝ v (p l) := (Submodule.inner_orthogonalProjection_eq_of_mem_left (K:=Eh l) ⟨v,h⟩ (JJ u)).symm
  have e : ∑ y:YI,((y.1.1:ℝ)*(y.1.1+1)-12)*inner ℝ (Yv y) (JJ u)^2=∑ l∈range 3,((l:ℝ)*(l+1)-12)*inner ℝ (p l) (p l) := by
    rw [Fintype.sum_sigma,sum_range]; refine sum_congr rfl fun l _=>?_
    --> l : Fin 3;  x✝ : l ∈ univ
    --> ⊢ ∑ y, (↑↑⟨l, y⟩.fst * (↑↑⟨l, y⟩.fst + 1) - 12) * inner ℝ (Yv ⟨l, y⟩) (JJ u) ^ 2 = (↑↑l * (↑↑l + 1) - 12) * inner ℝ (p ↑l) (p ↑l)
    dsimp only; rw [←mul_sum]; congr 1
    --> ⊢ ∑ i, inner ℝ (Yv ⟨l, i⟩) (JJ u) ^ 2 = inner ℝ (p ↑l) (p ↑l)
    refine Eq.trans (sum_congr rfl fun i _=>?_) ((stdOrthonormalBasis ℝ (Eh l)).sum_inner_mul_inner ⟨p l,pm l⟩ ⟨p l,pm l⟩)
    --> i : Fin (Module.finrank ℝ ↥(Eh ↑l));  x✝ : i ∈ univ
    --> ⊢ inner ℝ (Yv ⟨l, i⟩) (JJ u) ^ 2 = inner ℝ ⟨p ↑l, ⋯⟩ ((stdOrthonormalBasis ℝ ↥(Eh ↑l)) i) * inner ℝ ((stdOrthonormalBasis ℝ ↥(Eh ↑l)) i) ⟨p ↑l, ⋯⟩
    rw [pi l (Yv ⟨l,i⟩) (Subtype.prop _),sq]; /-> ⊢ inner ℝ (Yv ⟨l, i⟩) (p ↑l) * inner ℝ (Yv ⟨l, i⟩) (p ↑l) = … -/ exact congrArg₂ _ (real_inner_comm _ _) rfl
  rw [e]
  --> ⊢ 12 * inner ℝ (JJ u) (JJ u) + ∑ l ∈ range 3, (↑l * (↑l + 1) - 12) * inner ℝ (p l) (p l) ≤ inner ℝ (JJ (La u)) (JJ u)
  suffices H : ∀ v:HS,12*(2*inner ℝ v (JJ u)-inner ℝ v v)+∑ l∈range 3,((l:ℝ)*(l+1)-12)*inner ℝ (p l) (p l)≤ inner ℝ (JJ (La u)) (JJ u) by linarith [H (JJ u)]
  refine Etd.induction (fun v h=>?_) (isClosed_le (by fun_prop) continuous_const)
  --> v : ↥HS;  h : v ∈ ↑(⨆ l, Et l)
  obtain ⟨w,hw,rfl⟩ := (Submodule.mem_iSup_iff_exists_finsupp _ _).1 h
  --> w : ℕ →₀ ↥HS;  hw : ∀ (i : ℕ), w i ∈ Et i;  h : (w.sum fun _i xi => xi) ∈ ↑(⨆ l, Et l)
  --> ⊢ 12 * (2 * inner ℝ (w.sum fun _i xi => xi) (JJ u) - inner ℝ (w.sum fun _i xi => xi) (w.sum fun _i xi => xi)) + … ≤ inner ℝ (JJ (La u)) (JJ u)
  let s := w.support∪range 3
  have wg l := Etg l (hw l)
  --> wg : ∀ (l : ℕ), w l ∈ Eg l
  refine le_trans ?_ (dual u s (fun l=>if l<3 then p l else (12/((l:ℝ)*(l+1)))•w l) fun l=>by split_ifs with h; /-> l : ℕ;  h : l < 3  ⊢ p l ∈ Eg l -/ exacts [Ehg h (pm l),Submodule.smul_mem _ _ (wg l)])
  --> ⊢ … ≤ ∑ l ∈ s, ↑l * (↑l + 1) * (2 * inner ℝ (if l < 3 then p l else (12 / (↑l * (↑l + 1))) • w l) (JJ u) - inner ℝ (if l < 3 then p l else (12 / (↑l * (↑l + 1))) • w l) (if l < 3 then p l else (12 / (↑l * (↑l + 1))) • w l))
  rw [Finsupp.sum_of_support_subset w (s:=s) subset_union_left _ (by simp),show range 3=s.filter (·<3) by ext; simp [s]; tauto,sum_filter]
  --> ⊢ (12 * (2 * inner ℝ (∑ x ∈ s, w x) (JJ u) - inner ℝ (∑ x ∈ s, w x) (∑ x ∈ s, w x)) + ∑ a ∈ s, if a < 3 then (↑a * (↑a + 1) - 12) * inner ℝ (p a) (p a) else 0) ≤ …
  simp only [sum_inner,mul_sum,←sum_sub_distrib,←sum_add_distrib]
  --> ⊢ ∑ x ∈ s, (12 * (2 * inner ℝ (w x) (JJ u) - inner ℝ (w x) (∑ x ∈ s, w x)) + if x < 3 then (↑x * (↑x + 1) - 12) * inner ℝ (p x) (p x) else 0) ≤ …
  refine sum_le_sum fun l k=>?_
  --> l : ℕ;  k : l ∈ s
  --> ⊢ (12 * (2 * inner ℝ (w l) (JJ u) - inner ℝ (w l) (∑ x ∈ s, w x)) + if l < 3 then (↑l * (↑l + 1) - 12) * inner ℝ (p l) (p l) else 0) ≤ …
  rw [inner_sum,sum_eq_single_of_mem l k fun m _ n=>Ego (wg l) (wg m) n.symm]
  --> ⊢ (12 * (2 * inner ℝ (w l) (JJ u) - inner ℝ (w l) (w l)) + …) ≤ …
  split_ifs with h
  --> h : l < 3  ⊢ … + … ≤ ↑l * (↑l + 1) * (2 * inner ℝ (p l) (JJ u) - inner ℝ (p l) (p l))
  · rw [pi l _ (pm l),pi l (w l) (by simpa [Et,h] using hw l)]
    --> ⊢ 12 * (2 * inner ℝ (w l) (p l) - inner ℝ (w l) (w l)) + … ≤ ↑l * (↑l + 1) * (2 * inner ℝ (p l) (p l) - inner ℝ (p l) (p l))
    have := real_inner_self_nonneg (x:=w l-p l)
    --> this : 0 ≤ inner ℝ (w l - p l) (w l - p l)
    rw [real_inner_sub_sub_self] at this; /-> this : 0 ≤ inner ℝ (w l) (w l) - 2 * inner ℝ (w l) (p l) + inner ℝ (p l) (p l) -/ linarith
  --> h : ¬l < 3
  --> ⊢ … + 0 ≤ ↑l * (↑l + 1) * (2 * inner ℝ ((12 / (↑l * (↑l + 1))) • w l) (JJ u) - inner ℝ ((12 / (↑l * (↑l + 1))) • w l) ((12 / (↑l * (↑l + 1))) • w l))
  · have : (3:ℝ)≤ l := mod_cast not_lt.1 h
    have g : 12≤ (l:ℝ)*(l+1) := by nlinarith
    generalize (l:ℝ)*(l+1)=t at g
    --> t : ℝ;  g : 12 ≤ t
    --> ⊢ … ≤ t * (2 * inner ℝ ((12 / t) • w l) (JJ u) - inner ℝ ((12 / t) • w l) ((12 / t) • w l))
    simp only [real_inner_smul_left,real_inner_smul_right]
    --> ⊢ … ≤ t * (2 * (12 / t * inner ℝ (w l) (JJ u)) - 12 / t * (12 / t * inner ℝ (w l) (w l)))
    have : 0<t := by linarith
    field_simp; /-> ⊢ (… + 0) * t ≤ 12 * (2 * inner ℝ (w l) (JJ u) * t - 12 * inner ℝ (w l) (w l)) -/ nlinarith [real_inner_self_nonneg (x:=w l)]
def gr (u:Space→ℝ) (x:Space) := ∑ k,fderiv ℝ u x (ee k)^2
@[fun_prop] lemma grc (u:SM) : Continuous (gr u.1) := by have:=SMf u; unfold gr; /-> this : Continuous (fderiv ℝ ↑u)  ⊢ Continuous fun x => ∑ k, (fderiv ℝ (↑u) x) (ee k) ^ 2 -/ fun_prop
def uy (u:SM) (y:YI) (r:ℝ) := ∫ w,(YY y).1 w.1*u.1 (r•w.1) ∂sm
def dy (u:SM) (y:YI) (r:ℝ) := ∫ w,(YY y).1 w.1*fderiv ℝ u.1 (r•w.1) w.1 ∂sm
lemma dyc0 (u:SM) (y) : Continuous fun z:ℝ×Sp=>(YY y).1 z.2.1*fderiv ℝ u.1 (z.1•z.2.1) z.2.1 := by have:=SMf u; /-> this : Continuous (fderiv ℝ ↑u) -/ fun_prop
@[fun_prop] lemma dyc (u y) : Continuous (dy u y) := scon (dyc0 u y)
lemma uyd (u y r) : HasDerivAt (uy u y) (dy u y r) r := by
  apply sder (G:=fun r w=>(YY y).1 w.1*fderiv ℝ u.1 (r•w.1) w.1) (by fun_prop) (dyc0 u y)
  --> ⊢ ∀ (t : ℝ) (w : ↑Sp), HasDerivAt (fun x => ↑(YY y) ↑w * ↑u (x • ↑w)) (↑(YY y) ↑w * (fderiv ℝ (↑u) (t • ↑w)) ↑w) t
  exact fun t w=>((SMd u _).hasFDerivAt.comp_hasDerivAt t (((hasDerivAt_id' t).smul_const w.1).congr_deriv (one_smul _ _))).const_mul _
@[fun_prop] lemma uyc (u y) : Continuous (uy u y) := continuous_iff_continuousAt.2 fun r=>(uyd u y r).continuousAt
lemma shell (u:SM) (r:ℝ) {k W:ℝ} (hk:0≤ k) (h:0≤ 12*k+r^2*W) :
    ∑ y:YI,(k*r^2*dy u y r^2+(k*((y.1.1:ℝ)*(y.1.1+1))+r^2*W)*uy u y r^2)≤ r^2*∫ w,k*gr u.1 (r•w.1)+W*u.1 (r•w.1)^2 ∂sm := by
  have c := SMf u
  --> c : Continuous (fderiv ℝ ↑u)
  let v : SM := ⟨fun x=>u.1 (r•x),(SMs u).comp (by fun_prop)⟩
  have A := spoin v
  --> A : 12 * inner ℝ (JJ v) (JJ v) + ∑ y, (↑↑y.fst * (↑↑y.fst + 1) - 12) * inner ℝ (Yv y) (JJ v) ^ 2 ≤ inner ℝ (JJ (La v)) (JJ v)
  rw [Lai] at A; simp only [←JY,Ji,←sq] at A
  --> A : 12 * ∫ (w : ↑Sp), ↑v ↑w ^ 2 ∂sm + ∑ x, (↑↑x.fst * (↑↑x.fst + 1) - 12) * (∫ (w : ↑Sp), ↑(YY x) ↑w * ↑v ↑w ∂sm) ^ 2 ≤ ∑ x, ∫ (w : ↑Sp), ↑((Lk x) v) ↑w ^ 2 ∂sm
  have B := Yon.bes (u:=fun w=>u.1 (r•w.1)) (cbm (by fun_prop))
  --> B : ∑ i, (∫ (y : ↑Sp), ↑(YY i) ↑y * ↑u (r • ↑y) ∂sm) ^ 2 ≤ ∫ (x : ↑Sp), ↑u (r • ↑x) ^ 2 ∂sm
  have C := Yon.bes (u:=fun w=>fderiv ℝ u.1 (r•w.1) w.1) (cbm (by fun_prop))
  --> C : ∑ i, (∫ (y : ↑Sp), ↑(YY i) ↑y * (fderiv ℝ (↑u) (r • ↑y)) ↑y ∂sm) ^ 2 ≤ ∫ (x : ↑Sp), (fderiv ℝ (↑u) (r • ↑x)) ↑x ^ 2 ∂sm
  have D : r^2*∫ w,gr u.1 (r•w.1) ∂sm=r^2*∫ w,fderiv ℝ u.1 (r•w.1) w.1^2 ∂sm+∑ k,∫ w,(Lk k v).1 w.1^2 ∂sm := by
    rw [←integral_finset_sum _ (by si),←integral_const_mul,←integral_const_mul,←integral_add (by si) (by si)]
    --> ⊢ ∫ (a : ↑Sp), r ^ 2 * gr (↑u) (r • ↑a) ∂sm = ∫ (a : ↑Sp), r ^ 2 * (fderiv ℝ (↑u) (r • ↑a)) ↑a ^ 2 + ∑ i, ↑((Lk i) v) ↑a ^ 2 ∂sm
    congr 1; ext w
    --> w : ↑Sp
    --> ⊢ r ^ 2 * gr (↑u) (r • ↑w) = r ^ 2 * (fderiv ℝ (↑u) (r • ↑w)) ↑w ^ 2 + ∑ i, ↑((Lk i) v) ↑w ^ 2
    have n : w.1 0^2+w.1 1^2+w.1 2^2=1 := by rw [←nsq]; simp
    have e (L:Space→L[ℝ]ℝ) (x:Space) : L x=x 0*L (ee 0)+x 1*L (ee 1)+x 2*L (ee 2) := by
      simp only [←smul_eq_mul,←map_smul,←map_add]; congr 1; ext k; /-> hk : 0 ≤ k✝;  h : 0 ≤ 12 * k✝ + r ^ 2 * W;  k : Fin 3  ⊢ x.ofLp k = (x.ofLp 0 • ee 0 + x.ofLp 1 • ee 1 + x.ofLp 2 • ee 2).ofLp k -/ fin_cases k <;> simp [ee]
    have d : fderiv ℝ v.1 w.1=r•fderiv ℝ u.1 (r•w.1) := fderiv_comp_smul r
    rw [e _ w.1,←mul_one (gr _ _),←congrArg (gr u.1 (r•w.1)*·) n]; simp [Lke,d,gr,vf,Fin.sum_univ_three]; ring
  rw [integral_add (by si) (by si),integral_const_mul,integral_const_mul]
  --> ⊢ … ≤ r ^ 2 * (k * ∫ (a : ↑Sp), gr (↑u) (r • ↑a) ∂sm + W * ∫ (a : ↑Sp), ↑u (r • ↑a) ^ 2 ∂sm)
  have E : ∑ y:YI,(k*r^2*dy u y r^2+(k*((y.1.1:ℝ)*(y.1.1+1))+r^2*W)*uy u y r^2)=k*r^2*∑ y,dy u y r^2+k*∑ y:YI,((y.1.1:ℝ)*(y.1.1+1)-12)*uy u y r^2+(12*k+r^2*W)*∑ y,uy u y r^2 := by
    simp only [mul_sum,←sum_add_distrib]; congr! 1; /-> x✝ : YI;  a✝ : x✝ ∈ univ  ⊢ k * r ^ 2 * dy u x✝ r ^ 2 + (k * (↑↑x✝.fst * (↑↑x✝.fst + 1)) + r ^ 2 * W) * uy u x✝ r ^ 2 = k * r ^ 2 * dy u x✝ r ^ 2 + k * ((↑↑x✝.fst * (↑↑x✝.fst + 1) - 12) * uy u x✝ r ^ 2) + (12 * k + r ^ 2 * W) * uy u x✝ r ^ 2 -/ ring
  rw [E]; unfold uy dy
  --> ⊢ k * r ^ 2 * ∑ y, (∫ (w : ↑Sp), ↑(YY y) ↑w * (fderiv ℝ (↑u) (r • ↑w)) ↑w ∂sm) ^ 2 + k * ∑ y, (↑↑y.fst * (↑↑y.fst + 1) - 12) * (∫ (w : ↑Sp), ↑(YY y) ↑w * ↑u (r • ↑w) ∂sm) ^ 2 + (12 * k + r ^ 2 * W) * ∑ y, (∫ (w : ↑Sp), ↑(YY y) ↑w * ↑u (r • ↑w) ∂sm) ^ 2 ≤ …
  simp only [show ∀ x,v.1 x=u.1 (r•x) from fun _=>rfl] at A
  --> A : 12 * ∫ (w : ↑Sp), ↑u (r • ↑w) ^ 2 ∂sm + ∑ x, (↑↑x.fst * (↑↑x.fst + 1) - 12) * (∫ (w : ↑Sp), ↑(YY x) ↑w * ↑u (r • ↑w) ∂sm) ^ 2 ≤ …
  linear_combination k*A+(12*k+r^2*W)*B+(k*r^2)*C-k*D

end
section

lemma ftc {G g f:ℝ→ℝ} {a b:ℝ} (h:a≤ b) (d:∀ x,HasDerivAt G (g x) x) (c:Continuous f) (l:∀ x,a<x → x<b → g x≤ f x) : G b-G a≤ (∫ x in a..b,f x) := by
  exact intervalIntegral.sub_le_integral_of_hasDeriv_right_of_le h (fun x _=>(d x).continuousAt.continuousWithinAt) (fun x _=>(d x).hasDerivWithinAt) c.integrableOn_Icc fun x k=>l x k.1 k.2
macro "il" h:ident : tactic => `(tactic| ((repeat rw [intervalIntegral.integral_add (by ci) (by ci)] at $h:ident); simp only [intervalIntegral.integral_const_mul,Pi.mul_apply,Pi.add_apply,Pi.sub_apply,Pi.pow_apply] at $h:ident))
section
variable {v d:ℝ→ℝ} {a b m:ℝ} (D:∀ x,HasDerivAt v (d x) x) (cv:Continuous v) (cd:Continuous d)
include D cv cd
lemma cel1 (h:a<b) (M:∫ x in a..b,v x=(b-a)*m) : 2*((m-v a)^2+(v b-m)^2)≤ (b-a)*∫ x in a..b,d x^2 := by
  have p := sub_pos.2 h
  --> p : 0 < b - a
  obtain ⟨s,hs⟩ : ∃ s,v b=v a+s*(b-a) := ⟨(v b-v a)/(b-a),by field_simp; /-> ⊢ v b = v a + (v b - v a) -/ ring⟩
  obtain ⟨t,ht⟩ : ∃ t,m=(v a+v b)/2-t*(b-a)^2/12 := ⟨((v a+v b)/2-m)*12/(b-a)^2,by field_simp; /-> ⊢ m * 2 = v a + v b - (v a + v b - m * 2) -/ ring⟩
  have X x := (hasDerivAt_id' x).sub_const ((a+b)/2)
  --> X : ∀ (x : ℝ), HasDerivAt (fun x => x - (a + b) / 2) 1 x
  have k := ftc (f:=fun x=>d x^2+(2*t)*v x) h.le (fun x=>((((X x).const_mul (2*t)).const_add (2*s)).mul (D x)).sub ((((X x).const_mul (s^2)).add (((X x).pow 2).const_mul (s*t))).add (((X x).pow 3).const_mul (t^2/3)))) (by fun_prop) (fun x _ _=>by norm_num; /-> x : ℝ;  x✝¹ : a < x;  x✝ : x < b  ⊢ 2 * t * v x + (2 * s + 2 * t * (x - (a + b) / 2)) * d x ≤ d x ^ 2 + 2 * t * v x + (s ^ 2 + s * t * (2 * (x - (a + b) / 2)) + t ^ 2 / 3 * (3 * (x - (a + b) / 2) ^ 2)) -/ nlinarith [sq_nonneg (d x-s-t*(x-(a+b)/2))])
  il k
  --> k : (2 * s + 2 * t * (b - (a + b) / 2)) * v b - (s ^ 2 * (b - (a + b) / 2) + s * t * (b - (a + b) / 2) ^ 2 + t ^ 2 / 3 * (b - (a + b) / 2) ^ 3) - ((2 * s + 2 * t * (a - (a + b) / 2)) * v a - (s ^ 2 * (a - (a + b) / 2) + s * t * (a - (a + b) / 2) ^ 2 + t ^ 2 / 3 * (a - (a + b) / 2) ^ 3)) ≤ (∫ (x : ℝ) in a..b, d x ^ 2) + 2 * t * ∫ (x : ℝ) in a..b, v x
  rw [M] at k; rw [ht,hs] at k ⊢
  --> k : (2 * s + 2 * t * (b - (a + b) / 2)) * (v a + s * (b - a)) - … - … ≤ (∫ (x : ℝ) in a..b, d x ^ 2) + 2 * t * ((b - a) * ((v a + (v a + s * (b - a))) / 2 - t * (b - a) ^ 2 / 12))
  --> ⊢ 2 * (((v a + (v a + s * (b - a))) / 2 - t * (b - a) ^ 2 / 12 - v a) ^ 2 + (v a + s * (b - a) - ((v a + (v a + s * (b - a))) / 2 - t * (b - a) ^ 2 / 12)) ^ 2) ≤ …
  linear_combination (b-a)*k+(1/18)*sq_nonneg (t*(b-a)^2)
lemma cel2 (h:a<b) (M:∫ x in a..b,v x=(b-a)*m) (A:ℝ) : A*(b-a)*m^2+min 0 A*(b-a)^2/2*(∫ x in a..b,d x^2)≤ A*∫ x in a..b,v x^2 := by
  rcases le_total 0 A with p|p
  --> p : 0 ≤ A
  · have k := ftc (f:=fun x=>v x^2+(-2*m)*v x) h.le (fun x=>(hasDerivAt_id' x).const_mul (-m^2)) (by fun_prop) (fun x _ _=>by nlinarith [sq_nonneg (v x-m)])
    --> k : -m ^ 2 * b - -m ^ 2 * a ≤ ∫ (x : ℝ) in a..b, v x ^ 2 + -2 * m * v x
    il k
    --> k : -m ^ 2 * b - -m ^ 2 * a ≤ (∫ (x : ℝ) in a..b, v x ^ 2) + -2 * m * ∫ (x : ℝ) in a..b, v x
    rw [M] at k; rw [min_eq_left p]; /-> k : -m ^ 2 * b - -m ^ 2 * a ≤ (∫ (x : ℝ) in a..b, v x ^ 2) + -2 * m * ((b - a) * m)  ⊢ A * (b - a) * m ^ 2 + 0 * (b - a) ^ 2 / 2 * ∫ (x : ℝ) in a..b, d x ^ 2 ≤ A * ∫ (x : ℝ) in a..b, v x ^ 2 -/ linear_combination A*k
  --> p : A ≤ 0
  have k := ftc (f:=fun x=>(-1)*v x^2+(2*v a)*v x) h.le (fun x=>((hasDerivAt_id' x).const_mul (v a^2)).sub ((((hasDerivAt_id' x).sub_const a).pow 2).const_mul ((∫ x in a..b,d x^2)/2))) (by fun_prop) (fun x l r=>by
    --> x : ℝ;  l : a < x;  r : x < b
    --> ⊢ v a ^ 2 * 1 - (∫ (x : ℝ) in a..b, d x ^ 2) / 2 * (↑2 * (x - a) ^ (2 - 1) * 1) ≤ -1 * v x ^ 2 + 2 * v a * v x
    have q := sub_pos.2 l
    --> q : 0 < x - a
    obtain ⟨n,e⟩ : ∃ n,∫ y in a..x,v y=(x-a)*n := ⟨_,(mul_div_cancel₀ _ q.ne').symm⟩
    have c := cel1 D cv cd l e
    --> c : 2 * ((n - v a) ^ 2 + (v x - n) ^ 2) ≤ (x - a) * ∫ (x : ℝ) in a..x, d x ^ 2
    have o : ∫ y in a..x,d y^2≤ ∫ y in a..b,d y^2 := intervalIntegral.integral_mono_interval le_rfl l.le r.le (.of_forall fun _=>sq_nonneg _) (by ci)
    norm_num; /-> ⊢ v x ^ 2 + (v a ^ 2 - (∫ (x : ℝ) in a..b, d x ^ 2) / 2 * (2 * (x - a))) ≤ 2 * v a * v x -/ linear_combination c+(x-a)*o+sq_nonneg (2*n-v a-v x))
  --> k : ((fun y => v a ^ 2 * y) - fun y => (∫ (x : ℝ) in a..b, d x ^ 2) / 2 * ((fun x => x - a) ^ 2) y) b - ((fun y => v a ^ 2 * y) - fun y => (∫ (x : ℝ) in a..b, d x ^ 2) / 2 * ((fun x => x - a) ^ 2) y) a ≤ ∫ (x : ℝ) in a..b, -1 * v x ^ 2 + 2 * v a * v x
  il k
  --> k : v a ^ 2 * b - (∫ (x : ℝ) in a..b, d x ^ 2) / 2 * (b - a) ^ 2 - (v a ^ 2 * a - (∫ (x : ℝ) in a..b, d x ^ 2) / 2 * (a - a) ^ 2) ≤ (-1 * ∫ (x : ℝ) in a..b, v x ^ 2) + 2 * v a * ∫ (x : ℝ) in a..b, v x
  rw [M] at k; rw [min_eq_right p]; /-> k : … ≤ (-1 * ∫ (x : ℝ) in a..b, v x ^ 2) + 2 * v a * ((b - a) * m)  ⊢ A * (b - a) * m ^ 2 + A * (b - a) ^ 2 / 2 * ∫ (x : ℝ) in a..b, d x ^ 2 ≤ A * ∫ (x : ℝ) in a..b, v x ^ 2 -/ linarith [mul_le_mul_of_nonpos_left k p,mul_nonneg (neg_nonneg.2 p) (mul_nonneg (sub_pos.2 h).le (sq_nonneg (v a-m)))]
lemma cel3 (h:a<b) (p:0<a) {k g z:ℝ} (H:ℝ) (hg:0≤ g) (hz:0≤ z) {u:ℝ→ℝ} (cu:Continuous u) (e:∀ x,v x=x*u x) :
    (k-|be a b g z| *(b-a)^2/8*a)*(∫ x in a..b,d x^2)+(al a b g z H-|be a b g z| *(b-a)^2/8/a)*(∫ x in a..b,v x^2)≤ k*(∫ x in a..b,d x^2)+∫ x in a..b,(g-z*x+H*x^2)*u x^2 := by
  set B := be a b g z
  --> ⊢ ((k - |B| * (b - a) ^ 2 / 8 * a) * ∫ (x : ℝ) in a..b, d x ^ 2) + (al a b g z H - |B| * (b - a) ^ 2 / 8 / a) * ∫ (x : ℝ) in a..b, v x ^ 2 ≤ …
  have K := ftc (f:=fun x=>(g-z*x+H*x^2)*u x^2+(|B| *(b-a)^2/8*a)*d x^2+(|B| *(b-a)^2/8/a-al a b g z H)*v x^2) h.le
    (fun x=>((((hasDerivAt_id' x).sub_const a).mul ((hasDerivAt_id' x).sub_const b)).mul ((D x).pow 2)).const_mul (B/2)) (by fun_prop) (fun x l r=>by
    --> x : ℝ;  l : a < x;  r : x < b
    --> ⊢ B / 2 * ((1 * (x - b) + (x - a) * 1) * (v ^ 2) x + ((fun x => x - a) * fun x => x - b) x * (↑2 * v x ^ (2 - 1) * d x)) ≤ (g - z * x + H * x ^ 2) * u x ^ 2 + |B| * (b - a) ^ 2 / 8 * a * d x ^ 2 + (|B| * (b - a) ^ 2 / 8 / a - al a b g z H) * v x ^ 2
    have l' := sub_pos.2 l
    --> l' : 0 < x - a
    have r' := sub_pos.2 r
    --> r' : 0 < b - x
    have b0 := p.trans h
    --> b0 : 0 < b
    have x0 := p.trans l
    --> x0 : 0 < x
    have A : 0≤ g-z*x+H*x^2-(al a b g z H+B*(x-(a+b)/2))*x^2 := by
      have : 0≤ g*(x-(a+b)/2)^2*(2*x+(a+b)/2)/((a+b)/2)^3+z*x*(x-a)*(b-x)/(a*b) := by positivity
      refine this.trans_eq ?_; simp only [B,al,be]; field_simp; /-> ⊢ 2 * (g * a * b * (x * 2 - (a + b)) ^ 2 * (x * 2 ^ 2 + (a + b)) + x * (a + b) ^ 3 * z * (x - a) * (b - x)) = a * b * (a + b) ^ 3 * 2 * (g - x * z + x ^ 2 * H) - x ^ 2 * ((a + b) * (g * a * b * 2 ^ 3 - (a + b) ^ 3 * z + a * b * (a + b) ^ 2 * 2 * H) + (x * 2 - (a + b)) * ((a + b) ^ 3 * z - g * a * b * 2 ^ 4)) -/ ring
    have A : 0≤ (g-z*x+H*x^2)*u x^2-(al a b g z H+B*(x-(a+b)/2))*v x^2 := by rw [e]; /-> ⊢ 0 ≤ (g - z * x + H * x ^ 2) * u x ^ 2 - (al a b g z H + B * (x - (a + b) / 2)) * (x * u x) ^ 2 -/ linear_combination u x^2*A
    have C : -2*B*v x*d x≤ |B| *(a*d x^2+v x^2/a) := by
      field_simp
      --> ⊢ -(2 * B * v x * d x * a) ≤ |B| * (d x ^ 2 * a ^ 2 + v x ^ 2)
      nlinarith [mul_nonneg (sub_nonneg.2 (le_abs_self B)) (sq_nonneg (a*d x-v x)),mul_nonneg (sub_nonneg.2 (neg_le_abs B)) (sq_nonneg (a*d x+v x))]
    have E : 0≤ |B| *(a*d x^2+v x^2/a)*(x-(a+b)/2)^2 := by positivity
    norm_num; /-> ⊢ B / 2 * ((x - b + (x - a)) * v x ^ 2 + (x - a) * (x - b) * (2 * v x * d x)) ≤ … -/ linear_combination A+((x-a)*(b-x)/2)*C+E/2)
  --> K : B / 2 * (((fun x => x - a) * fun x => x - b) * v ^ 2) b - B / 2 * (((fun x => x - a) * fun x => x - b) * v ^ 2) a ≤ ∫ (x : ℝ) in a..b, (g - z * x + H * x ^ 2) * u x ^ 2 + |B| * (b - a) ^ 2 / 8 * a * d x ^ 2 + (|B| * (b - a) ^ 2 / 8 / a - al a b g z H) * v x ^ 2
  il K
  --> K : B / 2 * ((b - a) * (b - b) * v b ^ 2) - B / 2 * ((a - a) * (a - b) * v a ^ 2) ≤ ((∫ (x : ℝ) in a..b, (g - z * x + H * x ^ 2) * u x ^ 2) + |B| * (b - a) ^ 2 / 8 * a * ∫ (x : ℝ) in a..b, d x ^ 2) + … * ∫ (x : ℝ) in a..b, v x ^ 2
  linarith
end
lemma parl {x y:ℝ} (h:0<x+y) (a b v:ℝ) : par x y*(a-b)^2≤ x*(v-a)^2+y*(b-v)^2 := by
  rw [par,div_mul_eq_mul_div,div_le_iff₀ h]; /-> ⊢ x * y * (a - b) ^ 2 ≤ (x * (v - a) ^ 2 + y * (b - v) ^ 2) * (x + y) -/ nlinarith [sq_nonneg (x*(v-a)-y*(b-v))]
lemma Z0 (a) : 0<ZZ a := by unfold ZZ; /-> ⊢ 0 < ↑(if a = 0 then 24 else 17) -/ split_ifs <;> norm_num
lemma x0 (a) : xx a 0=0 := by simp [xx]
lemma xR (a) : xx a 2000=RR a := by simp [xx]
lemma MMq (a l) (m:ℕ→ℝ) : ∑ i∈range 2000,∑ j∈range 2000,m i*MM a l i j*m j=∑ p∈range 1999,par (ed a l p) (ed a l (p+1))*(m p-m (p+1))^2+(∑ i∈range 2000,AA a l i*hh a i*m i^2+ed a l 0*m 0^2+par (ed a l 1999) (-(kap/RR a))*m 1999^2)+∑ k∈range 4,lam a l k*(∑ i∈range 2000,ff a l k i*hh a i*m i)^2 := by
  have Q (s t:Finset ℕ) (c:ℕ→ℝ) (f:ℕ→ℕ→ℝ) : ∑ i∈s,∑ j∈s,m i*(∑ k∈t,c k*f k i*f k j)*m j=∑ k∈t,c k*(∑ i∈s,f k i*m i)^2 := by
    simp only [sq,mul_sum,sum_mul]; rw [sum_comm (s:=t)]; refine sum_congr rfl fun i _=>?_
    --> i : ℕ;  x✝ : i ∈ s
    --> ⊢ ∑ x ∈ s, ∑ i_1 ∈ t, m i * (c i_1 * f i_1 i * f i_1 x) * m x = ∑ x ∈ t, ∑ i_1 ∈ s, c x * (f x i_1 * m i_1 * (f x i * m i))
    rw [sum_comm]; congr! 2; /-> a✝¹ : x✝¹ ∈ t;  a✝ : x✝ ∈ s  ⊢ m i * (c x✝¹ * f x✝¹ i * f x✝¹ x✝) * m x✝ = c x✝¹ * (f x✝¹ x✝ * m x✝ * (f x✝¹ i * m i)) -/ ring
  have T i j : tri a l i j=∑ p∈range 1999,par (ed a l p) (ed a l (p+1))*(dl i p-dl i (p+1))*(dl j p-dl j (p+1)) := by
    unfold tri; refine sum_congr rfl fun p _=>?_
    --> p : ℕ;  x✝ : p ∈ range 1999
    --> ⊢ (if i = p ∨ i = p + 1 then … else 0) = par (ed a l p) (ed a l (p + 1)) * (dl i p - dl i (p + 1)) * (dl j p - dl j (p + 1))
    split_ifs with h
    --> h : i = p ∨ i = p + 1
    --> ⊢ par (ed a l p) (ed a l (p + 1)) * (dl i p - dl i (p + 1)) * (dl j p - dl j (p + 1)) = par (ed a l p) (ed a l (p + 1)) * (dl i p - dl i (p + 1)) * (dl j p - dl j (p + 1))
    · rfl
    --> h : ¬(i = p ∨ i = p + 1)
    --> ⊢ 0 = par (ed a l p) (ed a l (p + 1)) * (dl i p - dl i (p + 1)) * (dl j p - dl j (p + 1))
    · rw [not_or] at h; /-> h : ¬i = p ∧ ¬i = p + 1 -/ simp [dl,h]
  simp only [MM,T,mul_add (m _),add_mul _ _ (m _),sum_add_distrib,ht]
  rw [Q,Q]; refine congrArg₂ _ (congrArg₂ _ (sum_congr rfl fun p h=>?_) ?_) rfl
  --> p : ℕ;  h : p ∈ range 1999
  --> ⊢ par (ed a l p) (ed a l (p + 1)) * (∑ i ∈ range 2000, (dl i p - dl i (p + 1)) * m i) ^ 2 = …
  · have h := mem_range.1 h
    --> h : p < 1999
    simp [dl,sub_mul,show p<2000 by omega,show p+1<2000 by omega,h]
  --> ⊢ ∑ x ∈ range 2000, ∑ x_1 ∈ range 2000, m x * (dl x x_1 * (AA a l x * hh a x + dl x 0 * ed a l 0 + dl x 1999 * par (ed a l 1999) (-(kap / RR a)))) * m x_1 = … + …
  · rw [sum_congr rfl (g:=fun i=>AA a l i*hh a i*m i^2+dl i 0*(ed a l 0*m i^2)+dl i 1999*(par (ed a l 1999) (-(kap/RR a))*m i^2)) fun i h=>by
      --> i : ℕ;  h : i ∈ range 2000
      --> ⊢ ∑ x ∈ range 2000, m i * (dl i x * (AA a l i * hh a i + dl i 0 * ed a l 0 + dl i 1999 * par (ed a l 1999) (-(kap / RR a)))) * m x = AA a l i * hh a i * m i ^ 2 + dl i 0 * (ed a l 0 * m i ^ 2) + dl i 1999 * (par (ed a l 1999) (-(kap / RR a)) * m i ^ 2)
      rw [sum_eq_single_of_mem i h fun j _ n=>by simp [dl,n.symm],show dl i i=1 by simp [dl]]; /-> ⊢ m i * (1 * …) * m i = … -/ ring]
    --> ⊢ ∑ i ∈ range 2000, (AA a l i * hh a i * m i ^ 2 + dl i 0 * (ed a l 0 * m i ^ 2) + dl i 1999 * (par (ed a l 1999) (-(kap / RR a)) * m i ^ 2)) = …
    simp [sum_add_distrib,dl]
def PA (a:ℕ) : Space := !₂[0,0,zz a]
def Sh (a i:ℕ) : Set Space := (fun x=>‖x-PA a‖)⁻¹' Set.Ioc (xx a i) (xx a (i+1))
lemma Shm (a i) : MeasurableSet (Sh a i) := measurableSet_Ioc.preimage (by fun_prop)
lemma Shi {f:Space→ℝ} (h:LocallyIntegrable f) (a i) : IntegrableOn f (Sh a i) :=
  (h.integrableOn_isCompact (isCompact_closedBall (PA a) (xx a (i+1)))).mono_set fun _ k=>mem_closedBall_iff_norm.2 k.2
def st (a:ℕ) (f:ℕ→Space→ℝ) (x:Space) := ∑ i∈range 2000,(Sh a i).indicator (f i) x
lemma stm (a f x) (u:Space→ℝ) : st a f x*u x=st a (fun i x=>f i x*u x) x := by simp only [st,sum_mul,Set.indicator_mul_left]
section
variable (F:Facts) {a:ℕ} (ha:a<2)
include F ha
lemma R0 : 0<RR a := (F.2.1 a ha).1
lemma xm : StrictMono (xx a) := fun i j h=>by have:=R0 F ha; unfold xx; /-> this : 0 < RR a  ⊢ RR a * (↑i / 2000) ^ 2 < RR a * (↑j / 2000) ^ 2 -/ gcongr
lemma xn (i) : 0≤ xx a i := x0 a ▸ (xm F ha).monotone i.zero_le
lemma xl (i) : xx a i<xx a (i+1) := xm F ha i.lt_succ_self
lemma h0 (i) : 0<hh a i := sub_pos.2 (xl F ha i)
lemma xle {i} (h:i<2000) : xx a (i+1)≤ RR a := xR a ▸ (xm F ha).monotone h
lemma radial {l} (hl:l<3) {u d:ℝ→ℝ} (D:∀ x,HasDerivAt u (d x) x) (cu:Continuous u) (cd:Continuous d) :
    0≤ ∑ i∈range 2000,(∫ r in xx a i..xx a (i+1),kap*r^2*d r^2+(gl l-ZZ a*r+HH a i*r^2)*u r^2)+∑ k∈range 4,lam a l k*(∑ i∈range 2000,ff a l k i*∫ r in xx a i..xx a (i+1),r*u r)^2 := by
  have hp := h0 F ha
  --> hp : ∀ (i : ℕ), 0 < hh a i
  have lt := xl F ha
  --> lt : ∀ (i : ℕ), xx a i < xx a (i + 1)
  obtain ⟨m,M⟩ : ∃ m:ℕ→ℝ,∀ i,∫ r in xx a i..xx a (i+1),r*u r=hh a i*m i := ⟨_,fun i=>(mul_div_cancel₀ _ (hp i).ne').symm⟩
  have V x : HasDerivAt (fun r=>r*u r) (u x+x*d x) x := ((hasDerivAt_id' x).mul (D x)).congr_deriv (by ring)
  let v i := xx a i*u (xx a i)
  let b i := kap*(xx a i*u (xx a i)^2)
  have ⟨_,_,_,_,K0,_,e0,e1,ps,_⟩ := F
  --> left✝⁴ : 0 < eps ∧ 0 < kap ∧ 0 < so ∧ RR 0 + RR 1 < 4.228 ∧ 0 < kk
  --> left✝³ : ∀ a < 2, 0 < RR a ∧ RR a < 2.9 ∧ RR a + |zz a| < 4.8
  --> left✝² : ∀ a < 2, ∀ j < 20, 0 < ww j ∧ 0 ≤ qq a j
  --> left✝¹ : ∀ a < 2, ∀ i < 2000, 0 < ss a i ∧ 0 ≤ HH a i ∧ 0 ≤ 12 * kap - ZZ a * xx a (i + 1) + HH a i * xx a i ^ 2
  --> K0 : ∀ a < 2, ∀ l < 3, ∀ i < 2000, 0 ≤ KK a l i
  --> left✝ : ∀ a < 2, ∀ l < 3, ∀ k < 4, 0 < fn a l k ∧ 0 ≤ lam a l k ∧ lam a l k ≤ 1000 ∧ ff a l k 0 = 0
  --> e0 : ∀ a < 2, ∀ l < 3, ∀ i < 2000, 0 < ed a l i
  --> e1 : ∀ a < 2, ∀ l < 3, 0 < ed a l 1999 + -(kap / RR a)
  --> ps : ∀ a < 2, ∀ l < 3, psd 2000 fun i j => MM a l i j
  --> right✝ : -1588.4095 ≤ CC + 41 * mu - 0.2 * Om - 0.1 * log 42 ∧ (∀ p < 114, 0 < gs p) ∧ (∀ k < 21, 0 < cn k) ∧ (1.6 * EW < 1 ∧ E0 < -1400.0 ∧ E0 + (EH - E0 + 1.28 * kk ^ 2 * EW) / (1 - 1.6 * EW) < -1496.8039) ∧ True
  have C i (hi:i∈range 2000) : ed a l i*(m i-v i)^2+ed a l i*(v (i+1)-m i)^2+AA a l i*hh a i*m i^2-(b (i+1)-b i)≤ ∫ r in xx a i..xx a (i+1),kap*r^2*d r^2+(gl l-ZZ a*r+HH a i*r^2)*u r^2 := by
    have A := cel1 V (by fun_prop) (by fun_prop) (lt i) (M i)
    --> A : 2 * ((m i - xx a i * u (xx a i)) ^ 2 + (xx a (i + 1) * u (xx a (i + 1)) - m i) ^ 2) ≤ (xx a (i + 1) - xx a i) * ∫ (x : ℝ) in xx a i..xx a (i + 1), (u x + x * d x) ^ 2
    have B := ftc (f:=fun r=>kap*r^2*d r^2+(-kap)*(u r+r*d r)^2) (lt i).le (fun x=>((hasDerivAt_id' x).mul ((D x).pow 2)).const_mul (-kap)) (by fun_prop) (fun x _ _=>by norm_num; /-> x : ℝ;  x✝¹ : xx a i < x;  x✝ : x < xx a (i + 1)  ⊢ kap * (u x + x * d x) ^ 2 ≤ kap * (u x ^ 2 + x * (2 * u x * d x)) + kap * x ^ 2 * d x ^ 2 -/ linarith)
    --> B : -kap * ((fun x => x) * u ^ 2) (xx a (i + 1)) - -kap * ((fun x => x) * u ^ 2) (xx a i) ≤ ∫ (x : ℝ) in xx a i..xx a (i + 1), kap * x ^ 2 * d x ^ 2 + -kap * (u x + x * d x) ^ 2
    il B
    --> B : -kap * (xx a (i + 1) * u (xx a (i + 1)) ^ 2) - -kap * (xx a i * u (xx a i) ^ 2) ≤ (∫ (x : ℝ) in xx a i..xx a (i + 1), kap * x ^ 2 * d x ^ 2) + -kap * ∫ (x : ℝ) in xx a i..xx a (i + 1), (u x + x * d x) ^ 2
    have E : AA a l i*hh a i*m i^2+KK a l i*(∫ r in xx a i..xx a (i+1),(u r+r*d r)^2)≤ kap*(∫ r in xx a i..xx a (i+1),(u r+r*d r)^2)+∫ r in xx a i..xx a (i+1),(gl l-ZZ a*r+HH a i*r^2)*u r^2 := by
      have g : 0≤ gl l := mul_nonneg F.1.2.1.le (by positivity)
      have z := Z0 a
      --> z : 0 < ZZ a
      by_cases e:i=0
      --> e : i = 0
      · subst e
        --> hi : 0 ∈ range 2000
        --> A : 2 * ((m 0 - xx a 0 * u (xx a 0)) ^ 2 + (xx a (0 + 1) * u (xx a (0 + 1)) - m 0) ^ 2) ≤ (xx a (0 + 1) - xx a 0) * ∫ (x : ℝ) in xx a 0..xx a (0 + 1), (u x + x * d x) ^ 2
        --> B : -kap * (xx a (0 + 1) * u (xx a (0 + 1)) ^ 2) - -kap * (xx a 0 * u (xx a 0) ^ 2) ≤ (∫ (x : ℝ) in xx a 0..xx a (0 + 1), kap * x ^ 2 * d x ^ 2) + -kap * ∫ (x : ℝ) in xx a 0..xx a (0 + 1), (u x + x * d x) ^ 2
        --> ⊢ AA a l 0 * hh a 0 * m 0 ^ 2 + KK a l 0 * ∫ (r : ℝ) in xx a 0..xx a (0 + 1), (u r + r * d r) ^ 2 ≤ (kap * ∫ (r : ℝ) in xx a 0..xx a (0 + 1), (u r + r * d r) ^ 2) + ∫ (r : ℝ) in xx a 0..xx a (0 + 1), (gl l - ZZ a * r + HH a 0 * r ^ 2) * u r ^ 2
        have H := (F.2.2.2.1 a ha 0 (by omega)).2.1
        --> H : 0 ≤ HH a 0
        have k := ftc (f:=fun r=>(ZZ a*xx a 1)*(u r+r*d r)^2+(gl l-ZZ a*r+HH a 0*r^2)*u r^2) (xn F ha 1) (fun x=>((((hasDerivAt_id' x).const_sub (xx a 1)).mul (hasDerivAt_id' x)).mul ((D x).pow 2)).const_mul (ZZ a)) (by fun_prop) (fun x p q=>by
          --> x : ℝ;  p : 0 < x;  q : x < xx a 1
          --> ⊢ ZZ a * ((-1 * x + (xx a 1 - x) * 1) * (u ^ 2) x + ((fun x => xx a 1 - x) * fun x => x) x * (↑2 * u x ^ (2 - 1) * d x)) ≤ ZZ a * xx a 1 * (u x + x * d x) ^ 2 + (gl l - ZZ a * x + HH a 0 * x ^ 2) * u x ^ 2
          have q := sub_pos.2 q
          --> q : 0 < xx a 1 - x
          have : 0≤ (gl l+HH a 0*x^2)*u x^2+ZZ a*((xx a 1-x)*(x*d x)^2+x*(u x+x*d x)^2) := by positivity
          norm_num; /-> ⊢ ZZ a * ((-x + (xx a 1 - x)) * u x ^ 2 + (xx a 1 - x) * x * (2 * u x * d x)) ≤ … -/ linarith)
        --> k : ZZ a * (((fun x => xx a 1 - x) * fun x => x) * u ^ 2) (xx a 1) - ZZ a * (((fun x => xx a 1 - x) * fun x => x) * u ^ 2) 0 ≤ ∫ (x : ℝ) in 0..xx a 1, ZZ a * xx a 1 * (u x + x * d x) ^ 2 + (gl l - ZZ a * x + HH a 0 * x ^ 2) * u x ^ 2
        il k
        --> k : ZZ a * ((xx a 1 - xx a 1) * xx a 1 * u (xx a 1) ^ 2) - ZZ a * ((xx a 1 - 0) * 0 * u 0 ^ 2) ≤ (ZZ a * xx a 1 * ∫ (x : ℝ) in 0..xx a 1, (u x + x * d x) ^ 2) + ∫ (x : ℝ) in 0..xx a 1, …
        simp only [AA,KK,hh,x0,if_true,min_self,zero_add]; /-> ⊢ 0 * (xx a 1 - 0) * m 0 ^ 2 + (kap - ZZ a * (xx a 1 - 0) + 0 * (xx a 1 - 0) ^ 2 / 2) * ∫ (r : ℝ) in 0..xx a 1, (u r + r * d r) ^ 2 ≤ (kap * ∫ (r : ℝ) in 0..xx a 1, (u r + r * d r) ^ 2) + ∫ (r : ℝ) in 0..xx a 1, … -/ linarith
      --> e : ¬i = 0
      have p := cel3 V (by fun_prop) (by fun_prop) (lt i) (x0 a ▸ xm F ha (Nat.pos_of_ne_zero e)) (k:=kap) (HH a i) g z.le cu fun _=>rfl
      have q := cel2 V (by fun_prop) (by fun_prop) (lt i) (M i) (AA a l i)
      --> q : AA a l i * (xx a (i + 1) - xx a i) * m i ^ 2 + min 0 (AA a l i) * (xx a (i + 1) - xx a i) ^ 2 / 2 * ∫ (x : ℝ) in xx a i..xx a (i + 1), (u x + x * d x) ^ 2 ≤ AA a l i * ∫ (x : ℝ) in xx a i..xx a (i + 1), (x * u x) ^ 2
      simp only [KK,AA,if_neg e,er,hh] at q ⊢; linarith
    have A := mul_le_mul_of_nonneg_left ((div_le_iff₀' (hp i)).2 A) (K0 a ha l hl i (mem_range.1 hi))
    --> A : KK a l i * (… / hh a i) ≤ KK a l i * …
    rw [intervalIntegral.integral_add (by ci) (by ci)]
    --> ⊢ … ≤ (∫ (x : ℝ) in xx a i..xx a (i + 1), kap * x ^ 2 * d x ^ 2) + ∫ (x : ℝ) in xx a i..xx a (i + 1), (gl l - ZZ a * x + HH a i * x ^ 2) * u x ^ 2
    simp only [ed,v,b]; /-> ⊢ 2 * KK a l i / hh a i * (m i - xx a i * u (xx a i)) ^ 2 + 2 * KK a l i / hh a i * (xx a (i + 1) * u (xx a (i + 1)) - m i) ^ 2 + AA a l i * hh a i * m i ^ 2 - (kap * (xx a (i + 1) * u (xx a (i + 1)) ^ 2) - kap * (xx a i * u (xx a i) ^ 2)) ≤ … -/ linear_combination A+B+E
  have S := sum_le_sum C
  --> S : ∑ i ∈ range 2000, (ed a l i * (m i - v i) ^ 2 + ed a l i * (v (i + 1) - m i) ^ 2 + AA a l i * hh a i * m i ^ 2 - (b (i + 1) - b i)) ≤ ∑ i ∈ range 2000, ∫ (r : ℝ) in xx a i..xx a (i + 1), kap * r ^ 2 * d r ^ 2 + (gl l - ZZ a * r + HH a i * r ^ 2) * u r ^ 2
  rw [sum_sub_distrib,sum_range_sub,sum_add_distrib,sum_add_distrib,sum_range_succ' _ 1999,sum_range_succ (fun i=>ed a l i*(v (i+1)-m i)^2) 1999] at S
  --> S : ∑ k ∈ range 1999, ed a l (k + 1) * (m (k + 1) - v (k + 1)) ^ 2 + ed a l 0 * (m 0 - v 0) ^ 2 + (∑ x ∈ range 1999, ed a l x * (v (x + 1) - m x) ^ 2 + ed a l 1999 * (v (1999 + 1) - m 1999) ^ 2) + ∑ x ∈ range 2000, AA a l x * hh a x * m x ^ 2 - (b 2000 - b 0) ≤ …
  have P := ps a ha l hl m
  rw [MMq] at P
  --> P : 0 ≤ ∑ p ∈ range 1999, par (ed a l p) (ed a l (p + 1)) * (m p - m (p + 1)) ^ 2 + (∑ i ∈ range 2000, AA a l i * hh a i * m i ^ 2 + ed a l 0 * m 0 ^ 2 + par (ed a l 1999) (-(kap / RR a)) * m 1999 ^ 2) + ∑ k ∈ range 4, lam a l k * (∑ i ∈ range 2000, ff a l k i * hh a i * m i) ^ 2
  have T := sum_le_sum (s:=range 1999) fun i h=>parl (add_pos (e0 a ha l hl i (by have:=mem_range.1 h; omega)) (e0 a ha l hl (i+1) (by have:=mem_range.1 h; omega))) (m i) (m (i+1)) (v (i+1))
  --> T : ∑ i ∈ range 1999, par (ed a l i) (ed a l (i + 1)) * (m i - m (i + 1)) ^ 2 ≤ ∑ i ∈ range 1999, (ed a l i * (v (i + 1) - m i) ^ 2 + ed a l (i + 1) * (m (i + 1) - v (i + 1)) ^ 2)
  rw [sum_add_distrib] at T
  --> T : … ≤ ∑ x ∈ range 1999, ed a l x * (v (x + 1) - m x) ^ 2 + ∑ x ∈ range 1999, ed a l (x + 1) * (m (x + 1) - v (x + 1)) ^ 2
  have U := parl (e1 a ha l hl) (m 1999) 0 (v 2000)
  --> U : par (ed a l 1999) (-(kap / RR a)) * (m 1999 - 0) ^ 2 ≤ ed a l 1999 * (v 2000 - m 1999) ^ 2 + -(kap / RR a) * (0 - v 2000) ^ 2
  have e : b 2000=kap/RR a*v 2000^2 := by have:=R0 F ha; simp only [b,v,xR]; /-> this : 0 < RR a  ⊢ kap * (RR a * u (RR a) ^ 2) = kap / RR a * (RR a * u (RR a)) ^ 2 -/ field_simp
  rw [e,show b 0=0 by simp [b,x0],show v 0=0 by simp [v,x0]] at S
  --> S : … + ed a l 0 * (m 0 - 0) ^ 2 + … + … - (kap / RR a * v 2000 ^ 2 - 0) ≤ …
  simp only [M,←mul_assoc]; /-> ⊢ 0 ≤ … + ∑ x ∈ range 4, lam a l x * (∑ x_1 ∈ range 2000, ff a l x x_1 * hh a x_1 * m x_1) ^ 2 -/ linarith
lemma ston {i x} (hi:i<2000) (h:x∈Sh a i) (f) : st a f x=f i x := by
  rw [st,sum_eq_single_of_mem i (mem_range.2 hi),Set.indicator_of_mem h]
  --> ⊢ ∀ b ∈ range 2000, b ≠ i → (Sh a b).indicator (f b) x = 0
  refine fun j _ n=>Set.indicator_of_notMem (fun k=>?_) _
  --> j : ℕ;  x✝ : j ∈ range 2000;  n : j ≠ i;  k : x ∈ Sh a j  ⊢ False
  have := (xm F ha).lt_iff_lt.1 (h.1.trans_le k.2)
  --> this : i < j + 1
  have := (xm F ha).lt_iff_lt.1 (k.1.trans_le h.2)
  --> this : j < i + 1
  omega
lemma stoff {x} (h:RR a<‖x-PA a‖) (f) : st a f x=0 :=
  sum_eq_zero fun i hi=>Set.indicator_of_notMem (fun k=>h.not_ge (k.2.trans (xle F ha (mem_range.1 hi)))) _
lemma stI {f:ℕ→Space→ℝ} (h:∀ i,IntegrableOn (f i) (Sh a i)) (g:ℕ→ℝ→ℝ)
    (e:∀ i<2000,∀ r∈Set.Ioc (xx a i) (xx a (i+1)),0<r → r^2*∫ w,f i (r•w.1+PA a) ∂sm=g i r) : HI volume (st a f) (∑ i∈range 2000,∫ r in xx a i..xx a (i+1),g i r) := by
  have I i := (h i).integrable_indicator (Shm a i)
  --> I : ∀ (i : ℕ), Integrable ((Sh a i).indicator (f i)) volume
  refine (HI.sum (range 2000) fun i=>HI.mk (I i) rfl).cg (fun _=>by rw [st]) (sum_congr rfl fun i hi=>?_)
  --> i : ℕ;  hi : i ∈ range 2000
  --> ⊢ ∫ (r : ℝ) in xx a i..xx a (i + 1), g i r = ∫ (x : Space), (Sh a i).indicator (f i) x ∂volume
  have s : Set.Ioc (xx a i) (xx a (i+1))⊆Set.Ioi 0 := fun r h=>(xn F ha i).trans_lt h.1
  rw [←integral_add_right_eq_self _ (PA a),polar ((I i).comp_add_right _),intervalIntegral.integral_of_le (xl F ha i).le,←Set.inter_eq_right.2 s,←setIntegral_indicator measurableSet_Ioc]
  --> ⊢ ∫ (x : ℝ) in Set.Ioi 0, (Set.Ioc (xx a i) (xx a (i + 1))).indicator (g i) x ∂volume = ∫ (r : ℝ) in Set.Ioi 0, r ^ 2 * ∫ (w : ↑Sp), (Sh a i).indicator (f i) (r • ↑w + PA a) ∂sm
  refine setIntegral_congr_fun measurableSet_Ioi fun r p=>?_
  --> r : ℝ;  p : r ∈ Set.Ioi 0
  --> ⊢ (Set.Ioc (xx a i) (xx a (i + 1))).indicator (g i) r = r ^ 2 * ∫ (w : ↑Sp), (Sh a i).indicator (f i) (r • ↑w + PA a) ∂sm
  simp only [Set.indicator,Sh,Set.mem_preimage,add_sub_cancel_right,nrw p]
  --> ⊢ (if r ∈ Set.Ioc (xx a i) (xx a (i + 1)) then g i r else 0) = r ^ 2 * ∫ (w : ↑Sp), if r ∈ Set.Ioc (xx a i) (xx a (i + 1)) then f i (r • ↑w + PA a) else 0 ∂sm
  split_ifs with k
  --> k : r ∈ Set.Ioc (xx a i) (xx a (i + 1))  ⊢ g i r = r ^ 2 * ∫ (w : ↑Sp), f i (r • ↑w + PA a) ∂sm
  · exact (e i (mem_range.1 hi) r k p).symm
  --> k : r ∉ Set.Ioc (xx a i) (xx a (i + 1))  ⊢ 0 = r ^ 2 * ∫ (w : ↑Sp), 0 ∂sm
  · simp
lemma ffo {l j k} (hl:l<3) (hj:j<4) (hk:k<4) : ∑ i∈range 2000,ff a l j i*(hh a i*ff a l k i)=if j=k then 1 else 0 := by
  have := gram 4 (fun u v=>∑ i∈range 2000,u i*v i*ht a i) (fun u v=>by simp only [mul_comm (u _)]) (fun u v w c=>by simp only [sub_mul,sum_sub_distrib,mul_sum,mul_assoc]) (fun t k i=>fs t a l k i)
    (fun t k=>by ext i; rw [fs]; simp only [Nat.add_one_ne_zero,if_false,dite_false,Nat.add_sub_cancel]; split_ifs <;> rfl) (fun k h=>(F.2.2.2.2.2.1 a ha l hl k h).1) j k hj hk
  --> this : (∑ i ∈ range 2000, fs j a l j i * fs k a l k i * ht a i) / (√(∑ i ∈ range 2000, fs j a l j i * fs j a l j i * ht a i) * √(∑ i ∈ range 2000, fs k a l k i * fs k a l k i * ht a i)) = if j = k then 1 else 0
  rw [←this,sum_div]; refine sum_congr rfl fun i _=>?_
  --> i : ℕ;  x✝ : i ∈ range 2000
  --> ⊢ ff a l j i * (hh a i * ff a l k i) = fs j a l j i * fs k a l k i * ht a i / (√(∑ i ∈ range 2000, fs j a l j i * fs j a l j i * ht a i) * √(∑ i ∈ range 2000, fs k a l k i * fs k a l k i * ht a i))
  simp only [ff,fn,ht]; /-> ⊢ fs j a l j i / √(∑ p ∈ range 2000, fs j a l j p * fs j a l j p * hh a p) * (hh a i * (fs k a l k i / √(∑ p ∈ range 2000, fs k a l k p * fs k a l k p * hh a p))) = fs j a l j i * fs k a l k i * hh a i / (√(∑ p ∈ range 2000, fs j a l j p * fs j a l j p * hh a p) * √(∑ p ∈ range 2000, fs k a l k p * fs k a l k p * hh a p)) -/ ring
end
def WA (a:ℕ) := st a fun i x=>HH a i-ZZ a*(1/‖x-PA a‖)
def orb (a:ℕ) (y:YI) (k:ℕ) := st a fun i x=>ff a y.1 k i/‖x-PA a‖*(YY y).1 (‖x-PA a‖⁻¹•(x-PA a))
lemma locm {X:Type} [MetricSpace X] [ProperSpace X] [MeasureSpace X] [OpensMeasurableSpace X] {f g:X→ℝ} (h:LocallyIntegrable f) (c:Continuous g) : LocallyIntegrable fun x=>f x*g x :=
  locallyIntegrable_iff.2 fun _ k=>(h.integrableOn_isCompact k).mul_continuousOn c.continuousOn k
lemma locd {X:Type} [MetricSpace X] [ProperSpace X] [MeasureSpace X] [OpensMeasurableSpace X] {f g:X→ℝ} (h:Integrable fun x=>g x*f x) (c:Continuous g) (p:∀ x,0<g x) : LocallyIntegrable f := by
  have := locm (g:=fun x=>(g x)⁻¹) h.locallyIntegrable (c.inv₀ fun x=>(p x).ne')
  --> this : LocallyIntegrable (fun x => g x * f x * (g x)⁻¹) volume
  simpa only [mul_comm (g _),mul_inv_cancel_right₀ (p _).ne'] using this
@[fun_prop] lemma NGd (s a) : ContDiff ℝ (⊤:ℕ∞) (NG s a) := by unfold NG; simp only [nsq]; fun_prop
@[fun_prop] lemma NGco (s a) : Continuous (NG s a) := (NGd s a).continuous
lemma NGpos (x) : 0<NG 1 0 x := by unfold NG; positivity
lemma locC (p:Space) : LocallyIntegrable fun x=>1/‖x-p‖ := by
  rw [show (fun x=>1/‖x-p‖)=CK 0 p from funext fun x=>by simp only [CKz,norm_sub_rev p]]; exact locd (CKc one_pos le_rfl 0 p).i (NGco _ _) NGpos
lemma locH (a i) : LocallyIntegrable fun x=>HH a i-ZZ a*(1/‖x-PA a‖) := (locallyIntegrable_const _).sub ((locC _).smul (ZZ a))
lemma WAi (a) : Integrable (WA a) := by
  unfold WA
  --> ⊢ Integrable (st a fun i x => HH a i - ZZ a * (1 / ‖x - PA a‖)) volume
  exact integrable_finset_sum (range 2000) fun i _=>(Shi (locH a i) a i).integrable_indicator (Shm a i)
lemma BM.loc {u:Space→ℝ} (h:BM u) : LocallyIntegrable u := locallyIntegrable_iff.2 fun K k=>by
  --> ⊢ IntegrableOn u K volume
  have := isFiniteMeasure_restrict.2 (k.measure_lt_top (μ:=volume)).ne; /-> this : IsFiniteMeasure (volume.restrict K) -/ exact h.int
section
variable (F:Facts) {a:ℕ} (ha:a<2)
include F ha
lemma orbB (y) {k} (hk:k<4) : BM (orb a y k) := by
  unfold orb
  --> ⊢ BM (st a fun i x => ff a (↑y.fst) k i / ‖x - PA a‖ * ↑(YY y) (‖x - PA a‖⁻¹ • (x - PA a)))
  refine BM.sum _ fun i=>?_
  --> i : ℕ
  --> ⊢ BM ((Sh a i).indicator ((fun i x => ff a (↑y.fst) k i / ‖x - PA a‖ * ↑(YY y) (‖x - PA a‖⁻¹ • (x - PA a))) i))
  refine ⟨Measurable.indicator (by fun_prop) (Shm a i),?_⟩
  --> ⊢ ∃ C, ∀ (x : Space), |(Sh a i).indicator … x| ≤ C
  by_cases e:i=0
  --> e : i = 0
  · exact ⟨0,by simp [e,(F.2.2.2.2.2.1 a ha _ y.1.2 k hk).2.2.2]⟩
  --> e : ¬i = 0
  have p : 0<xx a i := x0 a ▸ xm F ha (Nat.pos_of_ne_zero e)
  obtain ⟨C,h⟩ := (Yon.b y).2
  --> C : ℝ;  h : ∀ (x : ↑Sp), |(fun w => ↑(YY y) ↑w) x| ≤ C
  refine ⟨|ff a y.1 k i|/xx a i*|C|,fun x=>?_⟩
  --> x : Space  ⊢ … ≤ |ff a (↑y.fst) k i| / xx a i * |C|
  unfold Set.indicator; split_ifs with m
  --> m : x ∈ Sh a i  ⊢ |… i x| ≤ |ff a (↑y.fst) k i| / xx a i * |C|
  · have q : xx a i<‖x-PA a‖ := m.1
    have := (h ⟨‖x-PA a‖⁻¹•(x-PA a),by simp [norm_smul,(p.trans q).ne']⟩).trans (le_abs_self C)
    --> this : |(fun w => ↑(YY y) ↑w) ⟨‖x - PA a‖⁻¹ • (x - PA a), ⋯⟩| ≤ |C|
    rw [abs_mul,abs_div,abs_norm]; /-> ⊢ |ff a (↑y.fst) k i| / ‖x - PA a‖ * |↑(YY y) (‖x - PA a‖⁻¹ • (x - PA a))| ≤ |ff a (↑y.fst) k i| / xx a i * |C| -/ exact mul_le_mul (by gcongr) this (abs_nonneg _) (by positivity)
  --> m : x ∉ Sh a i  ⊢ |0| ≤ |ff a (↑y.fst) k i| / xx a i * |C|
  · rw [abs_zero]; /-> ⊢ 0 ≤ |ff a (↑y.fst) k i| / xx a i * |C| -/ positivity
lemma orbI (y k) {u:Space→ℝ} (hu:∀ i,∃ C,∀ x∈Sh a i,‖u x‖≤ C) (m:Measurable u) (g:ℕ→ℝ→ℝ)
    (e:∀ i<2000,∀ r∈Set.Ioc (xx a i) (xx a (i+1)),0<r → r*∫ w,(YY y).1 w.1*u (r•w.1+PA a) ∂sm=g i r) :
    ∫ x,orb a y k x*u x=∑ i∈range 2000,ff a y.1 k i*∫ r in xx a i..xx a (i+1),g i r := by
  simp only [orb,stm _ _ _ u,←intervalIntegral.integral_const_mul]
  --> ⊢ ∫ (x : Space), st a (fun i x => ff a (↑y.fst) k i / ‖x - PA a‖ * ↑(YY y) (‖x - PA a‖⁻¹ • (x - PA a)) * u x) x = ∑ x ∈ range 2000, ∫ (x_1 : ℝ) in xx a x..xx a (x + 1), ff a (↑y.fst) k x * g x x_1
  refine (stI F ha (fun i=>?_) _ fun i hi r h p=>?_).e
  --> i : ℕ  ⊢ IntegrableOn (fun x => …) (Sh a i) volume
  · obtain ⟨C,h⟩ := (Yon.b y).2
    --> C : ℝ;  h : ∀ (x : ↑Sp), |(fun w => ↑(YY y) ↑w) x| ≤ C
    obtain ⟨D,d⟩ := hu i
    --> D : ℝ;  d : ∀ x ∈ Sh a i, ‖u x‖ ≤ D
    refine Integrable.mul_bdd (c:=D) (Integrable.mul_bdd (c:=C) ?_ ((SMc _).measurable.comp (by fun_prop)).aestronglyMeasurable (ae_restrict_of_forall_mem (Shm a i) fun x m=>h ⟨‖x-PA a‖⁻¹•(x-PA a),?_⟩)) m.aestronglyMeasurable (ae_restrict_of_forall_mem (Shm a i) d)
    --> ⊢ Integrable (fun x => ff a (↑y.fst) k i / ‖x - PA a‖) (volume.restrict (Sh a i))
    · simpa only [mul_one_div] using Integrable.const_mul (Shi (locC (PA a)) a i) (ff a y.1 k i)
    --> x : Space;  m : x ∈ Sh a i  ⊢ ‖x - PA a‖⁻¹ • (x - PA a) ∈ Sp
    · have : 0<‖x-PA a‖ := (xn F ha i).trans_lt m.1
      simp [norm_smul,this.ne']
  --> i : ℕ;  hi : i < 2000;  r : ℝ;  h : r ∈ Set.Ioc (xx a i) (xx a (i + 1));  p : 0 < r
  --> ⊢ r ^ 2 * ∫ (w : ↑Sp), ff a (↑y.fst) k i / ‖r • ↑w + PA a - PA a‖ * ↑(YY y) (‖r • ↑w + PA a - PA a‖⁻¹ • (r • ↑w + PA a - PA a)) * u (r • ↑w + PA a) ∂sm = ff a (↑y.fst) k i * g i r
  simp only [add_sub_cancel_right,nrw p,inv_smul_smul₀ p.ne',mul_assoc,integral_const_mul,←e i hi r h p]; /-> ⊢ r ^ 2 * (ff a (↑y.fst) k i / r * ∫ (a_1 : ↑Sp), ↑(YY y) ↑a_1 * u (r • ↑a_1 + PA a) ∂sm) = ff a (↑y.fst) k i * (r * ∫ (w : ↑Sp), ↑(YY y) ↑w * u (r • ↑w + PA a) ∂sm) -/ field_simp
lemma orbO (y z) {j k} (hj:j<4) (hk:k<4) : ∫ x,orb a y j x*orb a z k x=if y=z ∧ j=k then 1 else 0 := by
  have b := orbB F ha z hk
  --> b : BM (orb a z k)
  rw [orbI F ha y j (u:=orb a z k) (fun _=>b.2.imp fun _ h x _=>h x) b.1 (fun i _=>if y=z then ff a z.1 k i else 0)]
  --> ⊢ (∑ i ∈ range 2000, ff a (↑y.fst) j i * ∫ (r : ℝ) in xx a i..xx a (i + 1), if y = z then ff a (↑z.fst) k i else 0) = if y = z ∧ j = k then 1 else 0
  · by_cases e:y=z
    --> e : y = z
    · subst e; /-> b : BM (orb a y k)  ⊢ (∑ i ∈ range 2000, ff a (↑y.fst) j i * ∫ (r : ℝ) in xx a i..xx a (i + 1), if y = y then ff a (↑y.fst) k i else 0) = if y = y ∧ j = k then 1 else 0 -/ simpa [hh] using ffo F ha y.1.2 hj hk
    --> e : ¬y = z
    · simp [e]
  --> ⊢ ∀ i < 2000, ∀ r ∈ Set.Ioc (xx a i) (xx a (i + 1)), 0 < r → r * ∫ (w : ↑Sp), ↑(YY y) ↑w * orb a z k (r • ↑w + PA a) ∂sm = if y = z then ff a (↑z.fst) k i else 0
  intro i hi r h p
  --> i : ℕ;  hi : i < 2000;  r : ℝ;  h : r ∈ Set.Ioc (xx a i) (xx a (i + 1));  p : 0 < r
  have m (w:Sp) : r•w.1+PA a∈Sh a i := by simpa only [Sh,Set.mem_preimage,add_sub_cancel_right,nrw p] using h
  simp only [orb,ston F ha hi (m _),add_sub_cancel_right,nrw p,inv_smul_smul₀ p.ne',mul_left_comm ((YY y).1 _),integral_const_mul,Yon.o]
  --> ⊢ r * (ff a (↑z.fst) k i / r * if y = z then 1 else 0) = if y = z then ff a (↑z.fst) k i else 0
  split_ifs
  --> h✝ : y = z  ⊢ r * (ff a (↑z.fst) k i / r * 1) = ff a (↑z.fst) k i
  · field_simp
  --> h✝ : ¬y = z  ⊢ r * (ff a (↑z.fst) k i / r * 0) = 0
  · simp
lemma atom (u:SM) : ∃ v,HI volume (st a fun i x=>kap*gr u.1 x+(HH a i-ZZ a*(1/‖x-PA a‖))*u.1 x^2) v ∧ 0≤ v+∑ y:YI,∑ k:Fin 4,lam a y.1 k*(∫ x,orb a y k x*u.1 x)^2 := by
  let v : SM := ⟨fun x=>u.1 (x+PA a),(SMs u).comp (by fun_prop)⟩
  have v1 x : u.1 (x+PA a)=v.1 x := rfl
  have v2 x : gr u.1 (x+PA a)=gr v.1 x := by simp only [gr,v,fderiv_comp_add_right]
  clear_value v
  let g i (r:ℝ) := ∫ w,r^2*kap*gr v.1 (r•w.1)+(HH a i*r^2-ZZ a*r)*v.1 (r•w.1)^2 ∂sm
  have ge i (r:ℝ) (p:0<r) : r^2*∫ w,kap*gr v.1 (r•w.1)+(HH a i-ZZ a*(1/r))*v.1 (r•w.1)^2 ∂sm=g i r := by
    rw [←integral_const_mul]; simp only [g]; congr 1; ext w; /-> w : ↑Sp  ⊢ r ^ 2 * (kap * gr (↑v) (r • ↑w) + …) = r ^ 2 * kap * gr (↑v) (r • ↑w) + (HH a i * r ^ 2 - ZZ a * r) * ↑v (r • ↑w) ^ 2 -/ field_simp
  refine ⟨_,stI F ha (fun i=>Shi (((grc u).const_mul kap).locallyIntegrable.add (locm (locH a i) ((SMc u).pow 2))) a i) g fun i _ r _ p=>by simp only [Pi.add_apply,Pi.pow_apply,v1,v2,add_sub_cancel_right,nrw p,ge i r p],?_⟩
  --> ⊢ 0 ≤ (∑ i ∈ range 2000, ∫ (r : ℝ) in xx a i..xx a (i + 1), g i r) + …
  have O y k := orbI F ha y k (u:=u.1) (fun i=>((isCompact_closedBall (PA a) (xx a (i+1))).exists_bound_of_continuousOn (SMc u).continuousOn).imp fun C h x m=>h x (mem_closedBall_iff_norm.2 m.2)) (SMc u).measurable (fun _ r=>r*uy v y r) (by intros; /-> y : YI;  k : ℕ;  a✝² : i✝ < 2000;  r✝ : ℝ;  a✝¹ : r✝ ∈ Set.Ioc (xx a i✝) (xx a (i✝ + 1));  a✝ : 0 < r✝  ⊢ r✝ * ∫ (w : ↑Sp), ↑(YY y) ↑w * ↑u (r✝ • ↑w + PA a) ∂sm = r✝ * uy v y r✝ -/ simp only [v1,uy])
  --> O : ∀ (y : YI) (k : ℕ), ∫ (x : Space), orb a y k x * ↑u x = ∑ i ∈ range 2000, ff a (↑y.fst) k i * ∫ (r : ℝ) in xx a i..xx a (i + 1), r * uy v y r
  have S := sum_nonneg (s:=univ) fun (y:YI) _=>radial F ha y.1.2 (uyd v y) (uyc v y) (dyc v y)
  --> S : 0 ≤ ∑ i, ((∑ i_1 ∈ range 2000, ∫ (r : ℝ) in xx a i_1..xx a (i_1 + 1), kap * r ^ 2 * dy v i r ^ 2 + (gl ↑i.fst - ZZ a * r + HH a i_1 * r ^ 2) * uy v i r ^ 2) + ∑ k ∈ range 4, lam a (↑i.fst) k * (∑ i_1 ∈ range 2000, ff a (↑i.fst) k i_1 * ∫ (r : ℝ) in xx a i_1..xx a (i_1 + 1), r * uy v i r) ^ 2)
  rw [sum_add_distrib,sum_comm] at S
  --> S : 0 ≤ (∑ y ∈ range 2000, ∑ x, ∫ (r : ℝ) in xx a y..xx a (y + 1), kap * r ^ 2 * dy v x r ^ 2 + (gl ↑x.fst - ZZ a * r + HH a y * r ^ 2) * uy v x r ^ 2) + ∑ x, ∑ k ∈ range 4, lam a (↑x.fst) k * (∑ i ∈ range 2000, ff a (↑x.fst) k i * ∫ (r : ℝ) in xx a i..xx a (i + 1), r * uy v x r) ^ 2
  refine S.trans (add_le_add (sum_le_sum fun i hi=>?_) (by simp only [O,sum_range (n:=4),le_refl]))
  --> i : ℕ;  hi : i ∈ range 2000
  --> ⊢ ∑ x, ∫ (r : ℝ) in xx a i..xx a (i + 1), kap * r ^ 2 * dy v x r ^ 2 + (gl ↑x.fst - ZZ a * r + HH a i * r ^ 2) * uy v x r ^ 2 ≤ …
  rw [←intervalIntegral.integral_finset_sum (by ci)]
  --> ⊢ ∫ (x : ℝ) in xx a i..xx a (i + 1), ∑ i_1, (kap * x ^ 2 * dy v i_1 x ^ 2 + (gl ↑i_1.fst - ZZ a * x + HH a i * x ^ 2) * uy v i_1 x ^ 2) ≤ …
  refine intervalIntegral.integral_mono_on_of_le_Ioo (xl F ha i).le (by ci) ((scon (by fun_prop)).intervalIntegrable _ _) fun r h=>?_
  --> r : ℝ;  h : r ∈ Set.Ioo (xx a i) (xx a (i + 1))
  --> ⊢ ∑ i_1, (kap * r ^ 2 * dy v i_1 r ^ 2 + (gl ↑i_1.fst - ZZ a * r + HH a i * r ^ 2) * uy v i_1 r ^ 2) ≤ g i r
  have p := (xn F ha i).trans_lt h.1
  --> p : 0 < r
  have e : r^2*(HH a i-ZZ a*(1/r))=HH a i*r^2-ZZ a*r := by field_simp
  rw [←ge i r p]
  --> ⊢ … ≤ r ^ 2 * ∫ (w : ↑Sp), kap * gr (↑v) (r • ↑w) + (HH a i - ZZ a * (1 / r)) * ↑v (r • ↑w) ^ 2 ∂sm
  refine le_trans (sum_le_sum fun y _=>by rw [e,gl]; linarith) (shell v r F.1.2.1.le ?_)
  --> ⊢ 0 ≤ 12 * kap + r ^ 2 * (HH a i - ZZ a * (1 / r))
  obtain ⟨_,A,B⟩ := F.2.2.2.1 a ha i (mem_range.1 hi)
  --> left✝ : 0 < ss a i;  A : 0 ≤ HH a i;  B : 0 ≤ 12 * kap - ZZ a * xx a (i + 1) + HH a i * xx a i ^ 2
  rw [e]; /-> ⊢ 0 ≤ 12 * kap + (HH a i * r ^ 2 - ZZ a * r) -/ linarith [mul_le_mul_of_nonneg_left h.2.le (Z0 a).le,mul_le_mul_of_nonneg_left (pow_le_pow_left₀ (xn F ha i) h.1.le 2) A]
end
lemma PAd (a b) : ‖PA a-PA b‖^2=(zz a-zz b)^2 := by simp [nsq,PA]
lemma P01 : ‖PA 0-PA 1‖=4.228 := by rw [←sq_eq_sq₀ (norm_nonneg _) (by norm_num),PAd]; /-> ⊢ (zz 0 - zz 1) ^ 2 = 4.228 ^ 2 -/ norm_num [zz]
lemma Ptri (x) : 4.228≤ ‖x-PA 0‖+‖x-PA 1‖ := by rw [←P01,norm_sub_rev x]; /-> ⊢ ‖PA 0 - PA 1‖ ≤ ‖PA 0 - x‖ + ‖x - PA 1‖ -/ exact norm_sub_le_norm_sub_add_norm_sub _ _ _
lemma Por (F:Facts) (x) : RR 0<‖x-PA 0‖ ∨ RR 1<‖x-PA 1‖ := by by_contra! h; /-> h : ‖x - PA 0‖ ≤ RR 0 ∧ ‖x - PA 1‖ ≤ RR 1  ⊢ False -/ linarith [Ptri x,F.1.2.2.2.1,h.1,h.2]
abbrev OI := Fin 2×YI×Fin 4
def ob (j:OI) := orb j.1 j.2.1 j.2.2
def la (j:OI) := lam j.1 j.2.1.1 j.2.2
def WW (x) := WA 0 x+WA 1 x
lemma outR (F:Facts) {a} (ha:a<2) {x} (h:x∉region) : RR a<‖x-PA a‖ := by
  contrapose! h
  --> h : ‖x - PA a‖ ≤ RR a  ⊢ x ∈ region
  have k i := (PiLp.norm_apply_le (x-PA a) i).trans h
  --> k : ∀ (i : Fin 3), ‖(x - PA a).ofLp i‖ ≤ RR a
  have A:=k 0; have B:=k 1; have C:=k 2
  --> A : ‖(x - PA a).ofLp 0‖ ≤ RR a;  B : ‖(x - PA a).ofLp 1‖ ≤ RR a;  C : ‖(x - PA a).ofLp 2‖ ≤ RR a
  simp [PA] at A B C
  --> C : |x.ofLp 2 - zz a| ≤ RR a;  A : |x.ofLp 0| ≤ RR a;  B : |x.ofLp 1| ≤ RR a
  obtain ⟨_,p,q⟩ := F.2.1 a ha
  --> left✝ : 0 < RR a;  p : RR a < 2.9;  q : RR a + |zz a| < 4.8
  exact ⟨by linarith,by linarith,by linarith [abs_sub_abs_le_abs_sub (x 2) (zz a)]⟩
lemma obK (F:Facts) {K} (h:region⊆K) (j) (u:Space→ℝ) : ∫ x in K,ob j x*u x=∫ x,ob j x*u x :=
  setIntegral_eq_integral_of_forall_compl_eq_zero fun x n=>by rw [ob,orb,stoff F j.1.2 (outR F j.1.2 fun m=>n (h m)),zero_mul]
lemma obON (F:Facts) {K} (h:region⊆K) : ON (volume.restrict K) ob := by
  refine ⟨fun j=>orbB F j.1.2 _ j.2.2.2,fun ⟨a,y,j⟩ ⟨b,z,k⟩=>?_⟩
  --> x✝¹ x✝ : OI;  a : Fin 2;  y : YI;  j : Fin 4;  b : Fin 2;  z : YI;  k : Fin 4
  --> ⊢ ∫ (x : Space) in K, ob (a, y, j) x * ob (b, z, k) x = if (a, y, j) = (b, z, k) then 1 else 0
  rw [obK F h]; simp only [ob]
  --> ⊢ ∫ (x : Space), orb (↑a) y (↑j) x * orb (↑b) z (↑k) x = if (a, y, j) = (b, z, k) then 1 else 0
  by_cases e:a=b
  --> e : a = b
  · subst e; rw [orbO F a.2 y z j.2 k.2]; /-> ⊢ (if y = z ∧ ↑j = ↑k then 1 else 0) = if (a, y, j) = (a, z, k) then 1 else 0 -/ simp [Fin.val_inj]
  --> e : ¬a = b
  have z x : orb a y j x*orb b z k x=0 := by
    rcases Por F x with p|p <;> have := stoff F (by omega) p <;> fin_cases a <;> fin_cases b <;> first | exact absurd rfl e | simp [orb,this]
  --> ⊢ ∫ (x : Space), orb (↑a) y (↑j) x * orb (↑b) z✝ (↑k) x = if (a, y, j) = (b, z✝, k) then 1 else 0
  simp [z,e]
lemma oneb (F:Facts) {K} (h:region⊆K) (c:IsCompact K) (u:SM) : 0≤ (∫ x in K,kap*gr u.1 x+WW x*u.1 x^2)+∑ j,la j*(∫ x in K,ob j x*u.1 x)^2 := by
  obtain ⟨v,A,a⟩ := atom F two_pos u
  --> v : ℝ
  --> A : HI volume (st 0 fun i x => kap * gr (↑u) x + (HH 0 i - ZZ 0 * (1 / ‖x - PA 0‖)) * ↑u x ^ 2) v
  --> a : 0 ≤ v + ∑ y, ∑ k, lam 0 ↑y.fst ↑k * (∫ (x : Space), orb 0 y (↑k) x * ↑u x) ^ 2
  obtain ⟨w,B,b⟩ := atom F one_lt_two u
  --> w : ℝ
  --> B : HI volume (st 1 fun i x => kap * gr (↑u) x + (HH 1 i - ZZ 1 * (1 / ‖x - PA 1‖)) * ↑u x ^ 2) w
  --> b : 0 ≤ w + ∑ y, ∑ k, lam 1 ↑y.fst ↑k * (∫ (x : Space), orb 1 y (↑k) x * ↑u x) ^ 2
  have C := A.add B
  --> C : HI volume (fun x => st 0 (fun i x => kap * gr (↑u) x + (HH 0 i - ZZ 0 * (1 / ‖x - PA 0‖)) * ↑u x ^ 2) x + st 1 (fun i x => kap * gr (↑u) x + (HH 1 i - ZZ 1 * (1 / ‖x - PA 1‖)) * ↑u x ^ 2) x) (v + w)
  have : v+w≤ ∫ x in K,kap*gr u.1 x+WW x*u.1 x^2 := by
    rw [←C.e,←setIntegral_eq_integral_of_forall_compl_eq_zero (s:=K) fun x n=>by rw [stoff F two_pos (outR F two_pos fun m=>n (h m)),stoff F one_lt_two (outR F one_lt_two fun m=>n (h m)),add_zero]]
    --> ⊢ ∫ (x : Space) in K, st 0 (fun i x => kap * gr (↑u) x + (HH 0 i - ZZ 0 * (1 / ‖x - PA 0‖)) * ↑u x ^ 2) x + st 1 (fun i x => kap * gr (↑u) x + (HH 1 i - ZZ 1 * (1 / ‖x - PA 1‖)) * ↑u x ^ 2) x ≤ …
    refine integral_mono C.i.integrableOn ((((grc u).const_mul kap).locallyIntegrable.add (locm ((WAi 0).add (WAi 1)).locallyIntegrable ((SMc u).pow 2))).integrableOn_isCompact c) fun x=>?_
    --> x : Space  ⊢ … ≤ kap * gr (↑u) x + WW x * ↑u x ^ 2
    have g : 0≤ kap*gr u.1 x := mul_nonneg F.1.2.1.le (by unfold gr; /-> ⊢ 0 ≤ ∑ k, (fderiv ℝ (↑u) x) (ee k) ^ 2 -/ positivity)
    have L a (ha:a<2) : st a (fun i x=>kap*gr u.1 x+(HH a i-ZZ a*(1/‖x-PA a‖))*u.1 x^2) x≤ kap*gr u.1 x+WA a x*u.1 x^2 := by
      by_cases e:∃ i<2000,x∈Sh a i
      --> e : ∃ i < 2000, x ∈ Sh a i
      · obtain ⟨i,p,q⟩:=e; /-> i : ℕ;  p : i < 2000;  q : x ∈ Sh a i -/ simp only [WA,ston F ha p q,le_refl]
      --> e : ¬∃ i < 2000, x ∈ Sh a i
      have z f : st a f x=0 := sum_eq_zero fun i p=>Set.indicator_of_notMem (fun q=>e ⟨i,mem_range.1 p,q⟩) _
      simpa [WA,z] using g
    have p := L 0 two_pos; have q := L 1 one_lt_two
    --> p : st 0 (fun i x => kap * gr (↑u) x + (HH 0 i - ZZ 0 * (1 / ‖x - PA 0‖)) * ↑u x ^ 2) x ≤ kap * gr (↑u) x + WA 0 x * ↑u x ^ 2
    --> q : st 1 (fun i x => kap * gr (↑u) x + (HH 1 i - ZZ 1 * (1 / ‖x - PA 1‖)) * ↑u x ^ 2) x ≤ kap * gr (↑u) x + WA 1 x * ↑u x ^ 2
    rcases Por F x with r|r <;> have z := stoff F (by omega) r <;> simp only [WW,WA,z] at p q ⊢ <;> linarith
  simp only [obK F h]; simp only [Fintype.sum_prod_type,Fin.sum_univ_two,la,ob,Fin.val_zero,Fin.val_one]; /-> ⊢ 0 ≤ … + (∑ x, ∑ x_1, lam 0 ↑x.fst ↑x_1 * (∫ (x_2 : Space), orb 0 x (↑x_1) x_2 * ↑u x_2) ^ 2 + ∑ x, ∑ x_1, lam 1 ↑x.fst ↑x_1 * (∫ (x_2 : Space), orb 1 x (↑x_1) x_2 * ↑u x_2) ^ 2) -/ linarith
lemma veff (F:Facts) (x:Space) (n:∀ a,x≠PA a) : ∃ s,0<s ∧ cc+WW x≤ ∑ a:Fin 2,(UU a s ‖x-PA a‖-ZZ a/‖x-PA a‖)-FF (s+s) 0/2 := by
  have Q a ha j (h:j∈range 20) := F.2.2.1 a ha j (mem_range.1 h)
  --> Q : ∀ a < 2, ∀ j ∈ range 20, 0 < ww j ∧ 0 ≤ qq a j
  have O a (ha:a<2) {s r t:ℝ} (hs:0<s) (p:0<r) (h:r≤ t) : OO a s r≤ UU a s t-ZZ a/t := by
    have m : r*UU a s r≤ t*UU a s t := by
      simp only [UU,mul_sum,mul_left_comm _ (qq _ _)]
      --> ⊢ ∑ x ∈ range 20, qq a x * (r * FF (s + ww x) (r ^ 2)) ≤ ∑ x ∈ range 20, qq a x * (t * FF (s + ww x) (t ^ 2))
      exact sum_le_sum fun j k=>mul_le_mul_of_nonneg_left (FFm (add_pos hs (Q a ha j k).1) p.le h) (Q a ha j k).2
    have q := p.trans_le h
    --> q : 0 < t
    have A : OO a s r≤ 0 := min_le_left _ _
    have B : OO a s r≤ UU a s r-ZZ a/r := min_le_right _ _
    field_simp at B ⊢; /-> B : OO a s r * r ≤ UU a s r * r - ZZ a  ⊢ OO a s r * t ≤ UU a s t * t - ZZ a -/ nlinarith
  have RS := F.1.2.2.2.1
  --> RS : RR 0 + RR 1 < 4.228
  have I a (ha:a<2) (h:‖x-PA a‖≤ RR a) : ∃ s,0<s ∧ cc+WA a x≤ UU a s ‖x-PA a‖-ZZ a/‖x-PA a‖+(UU (1-a) s ‖x-PA (1-a)‖-ZZ (1-a)/‖x-PA (1-a)‖)-FF (s+s) 0/2 := by
    have ex m : ‖x-PA a‖≤ xx a m → ∃ i< m,x∈Sh a i := by
      induction m with
      --> ⊢ ‖x - PA a‖ ≤ xx a 0 → ∃ i < 0, x ∈ Sh a i
      | zero => simp [x0,sub_eq_zero,n a]
      --> ih : ‖x - PA a‖ ≤ xx a m → ∃ i < m, x ∈ Sh a i  ⊢ ‖x - PA a‖ ≤ xx a (m + 1) → ∃ i < m + 1, x ∈ Sh a i
      | succ m ih => exact fun h=>(le_or_gt ‖x-PA a‖ (xx a m)).elim (fun k=>(ih k).imp fun i p=>⟨by omega,p.2⟩) fun k=>⟨m,by omega,k,h⟩
    obtain ⟨i,hi,m⟩ := ex 2000 (by rwa [xR])
    --> i : ℕ;  hi : i < 2000;  m : x ∈ Sh a i
    have s := (F.2.2.2.1 a ha i hi).1
    --> s : 0 < ss a i
    have m2 : ‖x-PA a‖≤ xx a (i+1) := m.2
    have A := O (1-a) (by omega) s (r:=4.228-xx a (i+1)) (t:=‖x-PA (1-a)‖) (by linarith [xle F ha hi,(F.2.1 a ha).2.1]) (by have:=Ptri x; /-> this : 4.228 ≤ ‖x - PA 0‖ + ‖x - PA 1‖  ⊢ 4.228 - xx a (i + 1) ≤ ‖x - PA (1 - a)‖ -/ interval_cases a <;> simp only [Nat.sub_self,Nat.sub_zero] <;> linarith)
    --> A : OO (1 - a) (ss a i) (4.228 - xx a (i + 1)) ≤ UU (1 - a) (ss a i) ‖x - PA (1 - a)‖ - ZZ (1 - a) / ‖x - PA (1 - a)‖
    have B : UU a (ss a i) (xx a (i+1))≤ UU a (ss a i) ‖x-PA a‖ := sum_le_sum fun j k=>mul_le_mul_of_nonneg_left (FFa (add_pos s (Q a ha j k).1) (by gcongr)) (Q a ha j k).2
    refine ⟨_,s,?_⟩; rw [WA,ston F ha hi m,HH,mul_one_div]; /-> ⊢ cc + (UU a (ss a i) (xx a (i + 1)) + OO (1 - a) (ss a i) (4.228 - xx a (i + 1)) - FF (ss a i + ss a i) 0 / 2 - cc - ZZ a / ‖x - PA a‖) ≤ UU a (ss a i) ‖x - PA a‖ - ZZ a / ‖x - PA a‖ + (UU (1 - a) (ss a i) ‖x - PA (1 - a)‖ - ZZ (1 - a) / ‖x - PA (1 - a)‖) - FF (ss a i + ss a i) 0 / 2 -/ linarith
  simp only [Fin.sum_univ_two,Fin.val_zero,Fin.val_one,WW]
  --> ⊢ ∃ s, 0 < s ∧ cc + (WA 0 x + WA 1 x) ≤ UU 0 s ‖x - PA 0‖ - ZZ 0 / ‖x - PA 0‖ + (UU 1 s ‖x - PA 1‖ - ZZ 1 / ‖x - PA 1‖) - FF (s + s) 0 / 2
  have Z a ha h : WA a x=0 := stoff F ha h _
  rcases le_or_gt ‖x-PA 0‖ (RR 0) with p|p
  --> p : ‖x - PA 0‖ ≤ RR 0
  · exact (I 0 two_pos p).imp fun s h=>⟨h.1,by have k:=h.2; simp only [Nat.sub_zero] at k; /-> s : ℝ;  h : 0 < s ∧ cc + WA 0 x ≤ UU 0 s ‖x - PA 0‖ - ZZ 0 / ‖x - PA 0‖ + (UU (1 - 0) s ‖x - PA (1 - 0)‖ - ZZ (1 - 0) / ‖x - PA (1 - 0)‖) - FF (s + s) 0 / 2;  k : cc + WA 0 x ≤ UU 0 s ‖x - PA 0‖ - ZZ 0 / ‖x - PA 0‖ + (UU 1 s ‖x - PA 1‖ - ZZ 1 / ‖x - PA 1‖) - FF (s + s) 0 / 2  ⊢ cc + (WA 0 x + WA 1 x) ≤ UU 0 s ‖x - PA 0‖ - ZZ 0 / ‖x - PA 0‖ + (UU 1 s ‖x - PA 1‖ - ZZ 1 / ‖x - PA 1‖) - FF (s + s) 0 / 2 -/ linarith [Z 1 one_lt_two ((Por F x).resolve_left p.not_gt)]⟩
  --> p : RR 0 < ‖x - PA 0‖
  have z := Z 0 two_pos p
  --> z : WA 0 x = 0
  rcases le_or_gt ‖x-PA 1‖ (RR 1) with q|q
  --> q : ‖x - PA 1‖ ≤ RR 1
  · exact (I 1 one_lt_two q).imp fun s h=>⟨h.1,by have k:=h.2; simp only [Nat.sub_self] at k; /-> s : ℝ;  h : 0 < s ∧ cc + WA 1 x ≤ UU 1 s ‖x - PA 1‖ - ZZ 1 / ‖x - PA 1‖ + (UU (1 - 1) s ‖x - PA (1 - 1)‖ - ZZ (1 - 1) / ‖x - PA (1 - 1)‖) - FF (s + s) 0 / 2;  k : cc + WA 1 x ≤ UU 1 s ‖x - PA 1‖ - ZZ 1 / ‖x - PA 1‖ + (UU 0 s ‖x - PA 0‖ - ZZ 0 / ‖x - PA 0‖) - FF (s + s) 0 / 2  ⊢ cc + (WA 0 x + WA 1 x) ≤ UU 0 s ‖x - PA 0‖ - ZZ 0 / ‖x - PA 0‖ + (UU 1 s ‖x - PA 1‖ - ZZ 1 / ‖x - PA 1‖) - FF (s + s) 0 / 2 -/ linarith⟩
  --> q : RR 1 < ‖x - PA 1‖
  have s := F.1.2.2.1
  --> s : 0 < so
  exact ⟨so,s,by rw [cc]; /-> ⊢ OO 0 so (RR 0) + OO 1 so (RR 1) - FF (so + so) 0 / 2 + (WA 0 x + WA 1 x) ≤ UU 0 so ‖x - PA 0‖ - ZZ 0 / ‖x - PA 0‖ + (UU 1 so ‖x - PA 1‖ - ZZ 1 / ‖x - PA 1‖) - FF (so + so) 0 / 2 -/ linarith [Z 1 one_lt_two q,O 0 two_pos s (R0 F two_pos) p.le,O 1 one_lt_two s (R0 F one_lt_two) q.le]⟩
def pot {N} (x:Fin N→Space) : ℝ := 1/2*∑ i,∑ j,1/‖x i-x j‖-∑ a:Fin 2,ZZ a*∑ i,1/‖x i-PA a‖+408/4.228
lemma pote (N up x) : ((molecule N up nuclei).confine region).potential x=pot x := by
  have e : nuclei=[(24,PA 0),(17,PA 1)] := by simp [nuclei,PA,zz]
  have k i j : 1/‖x i-x j‖=(if j< i then 1/‖x i-x j‖ else 0)+(if i<j then 1/‖x j-x i‖ else 0) := by
    rcases lt_trichotomy i j with h|h|h
    --> h : i < j
    · simp [h,h.not_gt,norm_sub_rev]
    --> h : i = j
    · simp [h]
    --> h : j < i
    · simp [h,h.not_gt]
  have s := sum_congr (s₁:=univ) rfl fun i _=>sum_congr (s₁:=univ) rfl fun j _=>k i j
  --> s : ∑ i, ∑ j, 1 / ‖x i - x j‖ = ∑ i, ∑ j, ((if j < i then 1 / ‖x i - x j‖ else 0) + if i < j then 1 / ‖x j - x i‖ else 0)
  simp only [sum_add_distrib] at s
  --> s : ∑ i, ∑ j, 1 / ‖x i - x j‖ = (∑ x_1, ∑ x_2, if x_2 < x_1 then 1 / ‖x x_1 - x x_2‖ else 0) + ∑ x_1, ∑ x_2, if x_1 < x_2 then 1 / ‖x x_2 - x x_1‖ else 0
  rw [sum_comm (f:=fun i j=>if i<j then 1/‖x j-x i‖ else 0)] at s
  --> s : ∑ i, ∑ j, 1 / ‖x i - x j‖ = … + ∑ y, ∑ x_1, if x_1 < y then 1 / ‖x y - x x_1‖ else 0
  simp only [←sum_filter,filter_gt_eq_Iio] at s
  --> s : ∑ i, ∑ j, 1 / ‖x i - x j‖ = ∑ x_1, ∑ x_2 < x_1, 1 / ‖x x_1 - x x_2‖ + ∑ x_1, ∑ x_2 < x_1, 1 / ‖x x_1 - x x_2‖
  change coulomb nuclei x+nuclearRepulsion nuclei=_
  --> ⊢ coulomb nuclei x + nuclearRepulsion nuclei = pot x
  rw [pot,s]; simp [e,coulomb,nuclearRepulsion,P01,ZZ,sum_add_distrib,div_eq_mul_inv,←mul_sum]; /-> ⊢ ∑ x_1, ∑ x_2 < x_1, ‖x x_1 - x x_2‖⁻¹ - (24 * ∑ i, ‖x i - PA 0‖⁻¹ + 17 * ∑ i, ‖x i - PA 1‖⁻¹) + 24 * 17 * 4.228⁻¹ = 2⁻¹ * (∑ x_1, ∑ x_2 < x_1, ‖x x_1 - x x_2‖⁻¹ + ∑ x_1, ∑ x_2 < x_1, ‖x x_1 - x x_2‖⁻¹) - (24 * ∑ i, ‖x i - PA 0‖⁻¹ + 17 * ∑ x_1, ‖x x_1 - PA 1‖⁻¹) + 408 * 4.228⁻¹ -/ ring
lemma onsager (F:Facts) (x:Fin 41→Space) (n:∀ i a,x i≠PA a) (inj:∀ i j,i≠j → x i≠x j) : CC+∑ i,WW (x i)≤ pot x := by
  choose s p h using fun i=>veff F (x i) (n i)
  --> s : Fin 41 → ℝ;  p : ∀ (i : Fin 41), 0 < s i
  --> h : ∀ (i : Fin 41), cc + WW (x i) ≤ ∑ a, (UU (↑a) (s i) ‖x i - PA ↑a‖ - ZZ ↑a / ‖x i - PA ↑a‖) - FF (s i + s i) 0 / 2
  have w (j:Fin 20) := (F.2.2.1 0 two_pos j j.2).1
  --> w : ∀ (j : Fin 20), 0 < ww ↑j
  have P := CKpsd (I:=Fin 41⊕(Fin 2×Fin 20)) (Sum.elim (fun _=>1) fun k=> -qq k.1 k.2) (Sum.elim s fun k=>ww k.2) (Sum.elim x fun k=>PA k.1) (Sum.rec p fun k=>w k.2)
  --> P : 0 ≤ ∑ i, ∑ j, Sum.elim (fun x => 1) (fun k => -qq ↑k.1 ↑k.2) i * Sum.elim (fun x => 1) (fun k => -qq ↑k.1 ↑k.2) j * CK (Sum.elim s (fun k => ww ↑k.2) i + Sum.elim s (fun k => ww ↑k.2) j) (Sum.elim x (fun k => PA ↑k.1) i) (Sum.elim x (fun k => PA ↑k.1) j)
  simp only [Fintype.sum_sum_type,Sum.elim_inl,Sum.elim_inr,sum_add_distrib,one_mul,mul_one,neg_mul,mul_neg,neg_neg,sum_neg_distrib] at P
  --> P : 0 ≤ ∑ x_1, ∑ a₁, CK (s x_1 + s a₁) (x x_1) (x a₁) + -∑ x_1, ∑ x_2, qq ↑x_1.1 ↑x_1.2 * CK (ww ↑x_1.2 + s x_2) (PA ↑x_1.1) (x x_2) + -(∑ x_1, ∑ x_2, qq ↑x_2.1 ↑x_2.2 * CK (s x_1 + ww ↑x_2.2) (x x_1) (PA ↑x_2.1) + -∑ x, ∑ x_1, qq ↑x.1 ↑x.2 * qq ↑x_1.1 ↑x_1.2 * CK (ww ↑x.2 + ww ↑x_1.2) (PA ↑x.1) (PA ↑x_1.1))
  have A i : ∑ k:Fin 2×Fin 20,qq k.1 k.2*CK (s i+ww k.2) (x i) (PA k.1)=∑ a:Fin 2,UU a (s i) ‖x i-PA a‖ := by
    simp only [Fintype.sum_prod_type,UU,sum_range,CKe (add_pos (p _) (w _))]
  rw [sum_comm (s:=(univ:Finset (Fin 2×Fin 20))) (t:=(univ:Finset (Fin 41)))] at P
  --> P : 0 ≤ … + -∑ y, ∑ x_1, qq ↑x_1.1 ↑x_1.2 * CK (ww ↑x_1.2 + s y) (PA ↑x_1.1) (x y) + …
  simp only [add_comm (ww _) (s _),CKs _ (PA _) (x _),A] at P
  --> P : 0 ≤ … + -∑ x_1, ∑ a, UU (↑a) (s x_1) ‖x x_1 - PA ↑a‖ + -(∑ x_1, ∑ a, UU (↑a) (s x_1) ‖x x_1 - PA ↑a‖ + …)
  simp only [Fintype.sum_prod_type,CKe (add_pos (w _) (w _)),PAd] at P
  --> P : 0 ≤ … + -(… + -∑ x, ∑ x_1, ∑ x_2, ∑ x_3, qq ↑x ↑x_1 * qq ↑x_2 ↑x_3 * FF (ww ↑x_1 + ww ↑x_3) ((zz ↑x - zz ↑x_2) ^ 2))
  have B i j : CK (s i+s j) (x i) (x j)≤ 1/‖x i-x j‖+if i=j then FF (s i+s i) 0 else 0 := by
    split_ifs with e
    --> e : i = j  ⊢ CK (s i + s j) (x i) (x j) ≤ 1 / ‖x i - x j‖ + FF (s i + s i) 0
    · simp [e,CKe (add_pos (p j) (p j))]
    --> e : ¬i = j  ⊢ CK (s i + s j) (x i) (x j) ≤ 1 / ‖x i - x j‖ + 0
    · simpa using CKle (add_pos (p i) (p j)).le (inj i j e)
  have B := sum_le_sum (s:=univ) fun i _=>sum_le_sum (s:=univ) fun j _=>B i j
  --> B : ∑ i, ∑ i_1, CK (s i + s i_1) (x i) (x i_1) ≤ ∑ i, ∑ i_1, (1 / ‖x i - x i_1‖ + if i = i_1 then FF (s i + s i) 0 else 0)
  have H := sum_le_sum (s:=univ) fun i _=>h i
  --> H : ∑ i, (cc + WW (x i)) ≤ ∑ i, (∑ a, (UU (↑a) (s i) ‖x i - PA ↑a‖ - ZZ ↑a / ‖x i - PA ↑a‖) - FF (s i + s i) 0 / 2)
  simp only [sum_add_distrib,sum_sub_distrib,sum_ite_eq,mem_univ,if_true,←sum_div,sum_const,card_univ,Fintype.card_fin,nsmul_eq_mul,Nat.cast_ofNat] at B H
  --> B : ∑ i, ∑ i_1, CK (s i + s i_1) (x i) (x i_1) ≤ ∑ x_1, ∑ x_2, 1 / ‖x x_1 - x x_2‖ + ∑ x, FF (s x + s x) 0
  --> H : 41 * cc + ∑ x_1, WW (x x_1) ≤ ∑ x_1, ∑ x_2, UU (↑x_2) (s x_1) ‖x x_1 - PA ↑x_2‖ - ∑ x_1, ∑ x_2, ZZ ↑x_2 / ‖x x_1 - PA ↑x_2‖ - (∑ i, FF (s i + s i) 0) / 2
  have e : ∑ a:Fin 2,ZZ a*∑ i,1/‖x i-PA a‖=∑ i,∑ a:Fin 2,ZZ a/‖x i-PA a‖ := by rw [sum_comm]; /-> ⊢ ∑ a, ZZ ↑a * ∑ i, 1 / ‖x i - PA ↑a‖ = ∑ y, ∑ x_1, ZZ ↑y / ‖x x_1 - PA ↑y‖ -/ simp only [mul_sum,mul_one_div]
  simp only [pot,CC,sum_range,e]; /-> ⊢ 408 / 4.228 - (∑ i, ∑ i_1, ∑ i_2, ∑ i_3, qq ↑i ↑i_1 * qq ↑i_2 ↑i_3 * FF (ww ↑i_1 + ww ↑i_3) ((zz ↑i - zz ↑i_2) ^ 2)) / 2 + 41 * cc + ∑ i, WW (x i) ≤ 1 / 2 * ∑ i, ∑ j, 1 / ‖x i - x j‖ - ∑ i, ∑ a, ZZ ↑a / ‖x i - PA ↑a‖ + 408 / 4.228 -/ linarith

end
section
lemma HI.tp {X Y:Type} [MeasurableSpace X] [MeasurableSpace Y] {μ:Measure X} {ν:Measure Y} [SFinite μ] [SFinite ν] {f g v w} (a:HI μ f v) (b:HI ν g w) : HI (μ.prod ν) (fun z=>f z.1*g z.2) (v*w) :=
  ⟨a.i.mul_prod b.i,by rw [integral_prod_mul,a.e,b.e]⟩
lemma HI.mp {X Y:Type} [MeasurableSpace X] [MeasurableSpace Y] {μ:Measure X} {ν:Measure Y} {f v T} (a:HI ν f v) (m:MeasurePreserving T μ ν) : HI μ (fun x=>f (T x)) v :=
  ⟨m.integrable_comp_of_integrable a.i,by rw [←integral_map m.aemeasurable (m.map_eq ▸ a.i.1),m.map_eq,a.e]⟩
lemma pr0 {N} {g:Fin N→Space→ℝ} {v:Fin N→ℝ} (h:∀ k,HI volume (g k) (v k)) : HI volume (fun x:Fin N→Space=>∏ k,g k (x k)) (∏ k,v k) :=
  ⟨Integrable.fintype_prod fun k=>(h k).i,by rw [integral_fintype_prod_volume_eq_prod]; simp only [(h _).e]⟩
lemma pr1 {N} {g:Fin N→Space→ℝ} {v:Fin N→ℝ} (i) (h:∀ k,k≠i → HI volume (g k) (v k)) {w:Space→ℝ} {c} (H:HI volume (fun y=>g i y*w y) c) :
    HI volume (fun x:Fin N→Space=>(∏ k,g k (x k))*w (x i)) (c*∏ k,if k=i then 1 else v k) := by
  obtain _|N := N; /-> g : Fin 0 → Space → ℝ;  v : Fin 0 → ℝ;  i : Fin 0;  h : ∀ (k : Fin 0), k ≠ i → HI volume (g k) (v k) -/ exact i.elim0
  --> g : Fin (N + 1) → Space → ℝ;  v : Fin (N + 1) → ℝ;  i : Fin (N + 1)
  --> h : ∀ (k : Fin (N + 1)), k ≠ i → HI volume (g k) (v k)
  refine ((H.tp (pr0 fun k=>h _ (i.succAbove_ne k))).mp (volume_preserving_piFinSuccAbove (fun _=>Space) i)).cg (fun x=>?_) ?_
  --> x : Fin (N + 1) → Space
  --> ⊢ (∏ k, g k (x k)) * w (x i) = g i ((MeasurableEquiv.piFinSuccAbove (fun x => Space) i) x).1 * w ((MeasurableEquiv.piFinSuccAbove (fun x => Space) i) x).1 * ∏ k, g (i.succAbove k) (((MeasurableEquiv.piFinSuccAbove (fun x => Space) i) x).2 k)
  · rw [Fin.prod_univ_succAbove _ i]; /-> ⊢ (g i (x i) * ∏ i_1, g (i.succAbove i_1) (x (i.succAbove i_1))) * w (x i) = … -/ exact mul_right_comm _ _ _
  --> ⊢ (c * ∏ k, if k = i then 1 else v k) = c * ∏ k, v (i.succAbove k)
  · rw [Fin.prod_univ_succAbove _ i]; /-> ⊢ c * ((if i = i then 1 else v i) * ∏ i_1, if i.succAbove i_1 = i then 1 else v (i.succAbove i_1)) = c * ∏ k, v (i.succAbove k) -/ simp
lemma pr2 {N} {g:Fin N→Space→ℝ} {v:Fin N→ℝ} {i j} (n:j≠i) (h:∀ k,HI volume (g k) (v k)) {c} (H:HI volume (fun z:Space×Space=>g i z.1*(g j z.2*(1/‖z.1-z.2‖))) c) :
    HI volume (fun x:Fin N→Space=>(∏ k,g k (x k))*(1/‖x i-x j‖)) (c*∏ k,if k=i∨k=j then 1 else v k) := by
  obtain _|N := N; /-> g : Fin 0 → Space → ℝ;  v : Fin 0 → ℝ;  i j : Fin 0;  h : ∀ (k : Fin 0), HI volume (g k) (v k) -/ exact i.elim0
  --> g : Fin (N + 1) → Space → ℝ;  v : Fin (N + 1) → ℝ;  i j : Fin (N + 1)
  --> h : ∀ (k : Fin (N + 1)), HI volume (g k) (v k)
  obtain ⟨j,rfl⟩ := Fin.exists_succAbove_eq n
  --> j : Fin N;  n : i.succAbove j ≠ i
  --> H : HI volume (fun z => g i z.1 * (g (i.succAbove j) z.2 * (1 / ‖z.1 - z.2‖))) c
  --> ⊢ HI volume (fun x => (∏ k, g k (x k)) * (1 / ‖x i - x (i.succAbove j)‖)) (c * ∏ k, if k = i ∨ k = i.succAbove j then 1 else v k)
  obtain _|N := N; /-> g : Fin (0 + 1) → Space → ℝ;  v : Fin (0 + 1) → ℝ;  i : Fin (0 + 1);  h : ∀ (k : Fin (0 + 1)), HI volume (g k) (v k);  j : Fin 0 -/ exact j.elim0
  --> g : Fin (N + 1 + 1) → Space → ℝ;  v : Fin (N + 1 + 1) → ℝ;  i : Fin (N + 1 + 1)
  --> h : ∀ (k : Fin (N + 1 + 1)), HI volume (g k) (v k);  j : Fin (N + 1)
  refine ((((H.tp (pr0 fun k=>h (i.succAbove (j.succAbove k)))).mp (MeasurePreserving.symm _ (measurePreserving_prodAssoc volume volume volume))).mp ((MeasurePreserving.id volume).prod (volume_preserving_piFinSuccAbove (fun _=>Space) j))).mp (volume_preserving_piFinSuccAbove (fun _=>Space) i)).cg (fun x=>?_) ?_
  --> x : Fin (N + 1 + 1) → Space  ⊢ (long)
  · rw [Fin.prod_univ_succAbove _ i,Fin.prod_univ_succAbove _ j]; simp [MeasurableEquiv.prodAssoc,Fin.removeNth]; /-> ⊢ g i (x i) * (g (i.succAbove j) (x (i.succAbove j)) * ∏ i_1, g (i.succAbove (j.succAbove i_1)) (x (i.succAbove (j.succAbove i_1)))) * ‖x i - x (i.succAbove j)‖⁻¹ = g i (x i) * (g (i.succAbove j) (x (i.succAbove j)) * ‖x i - x (i.succAbove j)‖⁻¹) * ∏ i_1, g (i.succAbove (j.succAbove i_1)) (x (i.succAbove (j.succAbove i_1))) -/ ring
  --> ⊢ (c * ∏ k, if k = i ∨ k = i.succAbove j then 1 else v k) = c * ∏ k, v (i.succAbove (j.succAbove k))
  · rw [Fin.prod_univ_succAbove _ i,Fin.prod_univ_succAbove _ j]; /-> ⊢ c * ((if i = i ∨ i = i.succAbove j then 1 else v i) * ((if i.succAbove j = i ∨ i.succAbove j = i.succAbove j then 1 else v (i.succAbove j)) * ∏ i_1, if i.succAbove (j.succAbove i_1) = i ∨ i.succAbove (j.succAbove i_1) = i.succAbove j then 1 else v (i.succAbove (j.succAbove i_1)))) = … -/ simp
def dd {N} (u:(Fin N→Space)→ℝ) (i:Fin N) (k:Fin 3) (x:Fin N→Space) := fderiv ℝ u x (Pi.single i (ee k))
open Classical in
def cf {N} (up:ℕ) (s:Equiv.Perm (Fin N)) : ℝ := if s∈SG N up then sg s else 0
def Sl {N} (up:ℕ) (p:Fin N→Fin N→Space→ℝ) (x:Fin N→Space) := ∑ s,cf up s*∏ k,p k (s k) (x k)
lemma Sl2 {N} (up) (p:Fin N→Fin N→Space→ℝ) {w:(Fin N→Space)→ℝ} {v:Equiv.Perm (Fin N)→Equiv.Perm (Fin N)→ℝ} (h:∀ s t:Equiv.Perm (Fin N),HI volume (fun x:Fin N→Space=>(∏ k,p k (s k) (x k)*p k (t k) (x k))*w x) (v s t)) :
    HI volume (fun x=>Sl up p x^2*w x) (∑ s,∑ t,cf up s*cf up t*v s t) :=
  (HI.sum univ fun s=>HI.sum univ fun t=>(h s t).mul _).cg (fun x=>by rw [Sl,sq,sum_mul_sum]; simp only [sum_mul,prod_mul_distrib]; congr! 2; ring) rfl
lemma agree {N} {s t:Equiv.Perm (Fin N)} (i j) (h:∀ k,¬(k=i∨k=j) → s k=t k) : t=s∨t=s*Equiv.swap i j := …  -- left out, as it's proved elsewhere
section
variable {N:ℕ} (up:ℕ) {p:Fin N→Space→ℝ} (o:∀ a b:Fin N,∃ v,HI volume (fun y=>p a y*p b y) v ∧ ((a.1<up ↔ b.1<up) → v=if a=b then 1 else 0))
include o
lemma Sone (q:Fin N→Space→ℝ) (w:Space→ℝ) (v:Fin N→Fin N→ℝ) (h:∀ a b,HI volume (fun y=>q a y*q b y*w y) (v a b)) :
    HI volume (fun x=>∑ i,Sl up (fun k=>if k=i then q else p) x^2*w (x i)) ((∑ s,cf (N:=N) up s^2)*∑ a,v a a) := by
  choose O o oe using o
  --> O : Fin N → Fin N → ℝ;  o : ∀ (a b : Fin N), HI volume (fun y => p a y * p b y) (O a b)
  --> oe : ∀ (a b : Fin N), (↑a < up ↔ ↑b < up) → O a b = if a = b then 1 else 0
  refine (HI.sum univ fun i=>Sl2 up (fun k=>if k=i then q else p) fun s t=>pr1 (g:=fun k y=>(if k=i then q else p) (s k) y*(if k=i then q else p) (t k) y) (v:=fun k=>O (s k) (t k)) (w:=w) (c:=v (s i) (t i)) i (fun k n=>by simpa only [if_neg n] using o (s k) (t k)) (by simpa using h (s i) (t i))).cg (fun _=>rfl) ?_
  --> ⊢ (∑ s, cf up s ^ 2) * ∑ a, v a a = ∑ i, ∑ s, ∑ t, cf up s * cf up t * (v (s i) (t i) * ∏ k, if k = i then 1 else O (s k) (t k))
  rw [sum_comm,sum_mul]; refine sum_congr rfl fun s _=>?_
  --> s : Equiv.Perm (Fin N);  x✝ : s ∈ univ
  --> ⊢ cf up s ^ 2 * ∑ a, v a a = ∑ x, ∑ t, cf up s * cf up t * (v (s x) (t x) * ∏ k, if k = x then 1 else O (s k) (t k))
  rw [←Equiv.sum_comp s,mul_sum]; refine sum_congr rfl fun i _=>?_
  --> i : Fin N;  x✝ : i ∈ univ
  --> ⊢ cf up s ^ 2 * v (s i) (s i) = ∑ t, cf up s * cf up t * (v (s i) (t i) * ∏ k, if k = i then 1 else O (s k) (t k))
  rw [Fintype.sum_eq_single s]; /-> ⊢ cf up s ^ 2 * v (s i) (s i) = cf up s * cf up s * (v (s i) (s i) * ∏ k, if k = i then 1 else O (s k) (s k)) -/ simp [sq,oe]
  --> ⊢ ∀ (x : Equiv.Perm (Fin N)), x ≠ s → cf up s * cf up x * (v (s i) (x i) * ∏ k, if k = i then 1 else O (s k) (x k)) = 0
  intro t n
  --> t : Equiv.Perm (Fin N);  n : t ≠ s
  --> ⊢ cf up s * cf up t * (v (s i) (t i) * ∏ k, if k = i then 1 else O (s k) (t k)) = 0
  obtain ⟨k,a,b⟩ : ∃ k,k≠i ∧ s k≠t k := by
    contrapose! n; /-> n : ∀ (k : Fin N), k ≠ i → s k = t k  ⊢ t = s -/ simpa [←Equiv.Perm.one_def] using agree i i fun k h=>n k (by tauto)
  (by_cases ms:s∈SG N up; swap; simp [cf,ms]; by_cases mt:t∈SG N up; swap; simp [cf,mt]; rw [prod_eq_zero (mem_univ k) (by simp [a,b,oe _ _ ((ms k).trans (mt k).symm)])]; /-> ms : s ∈ SG N up;  mt : t ∈ SG N up  ⊢ cf up s * cf up t * (v (s i) (t i) * 0) = 0 -/ simp)
lemma Stwo (v:Fin N→Fin N→Fin N→Fin N→ℝ) (h:∀ a b c d,HI volume (fun z:Space×Space=>p a z.1*p b z.1*(p c z.2*p d z.2*(1/‖z.1-z.2‖))) (v a b c d)) :
    HI volume (fun x=>∑ i,∑ j,Sl up (fun _=>p) x^2*(1/‖x i-x j‖)) ((∑ s,cf (N:=N) up s^2)*∑ a,∑ b,(v a a b b-if (a.1<up ↔ b.1<up) then v a b b a else 0)) := by
  choose O o oe using o
  --> O : Fin N → Fin N → ℝ;  o : ∀ (a b : Fin N), HI volume (fun y => p a y * p b y) (O a b)
  --> oe : ∀ (a b : Fin N), (↑a < up ↔ ↑b < up) → O a b = if a = b then 1 else 0
  let V a b := v a a b b-if (a.1<up ↔ b.1<up) then v a b b a else 0
  have H i j : HI volume (fun x=>Sl up (fun _=>p) x^2*(1/‖x i-x j‖)) (∑ s,cf up s^2*V (s i) (s j)) := by
    by_cases n:j=i
    --> n : j = i
    · constructor <;> simp [n,V]
    --> n : ¬j = i
    refine (Sl2 up (fun _=>p) fun s t=>pr2 n (fun k=>o (s k) (t k)) (h _ _ _ _)).cg (fun _=>rfl) (sum_congr rfl fun s _=>?_)
    --> s : Equiv.Perm (Fin N);  x✝ : s ∈ univ
    --> ⊢ cf up s ^ 2 * V (s i) (s j) = ∑ t, cf up s * cf up t * (v (s i) (t i) (s j) (t j) * ∏ k, if k = i ∨ k = j then 1 else O (s k) (t k))
    rw [Fintype.sum_eq_add s (s*Equiv.swap i j) (by simp [Ne.symm n])]
    --> ⊢ cf up s ^ 2 * V (s i) (s j) = cf up s * cf up s * (v (s i) (s i) (s j) (s j) * ∏ k, if k = i ∨ k = j then 1 else O (s k) (s k)) + cf up s * cf up (s * Equiv.swap i j) * (v (s i) ((s * Equiv.swap i j) i) (s j) ((s * Equiv.swap i j) j) * ∏ k, if k = i ∨ k = j then 1 else O (s k) ((s * Equiv.swap i j) k))
    · rw [prod_eq_one (by simp [oe]),prod_eq_one fun k _=>by by_cases a:k=i <;> by_cases b:k=j <;> simp [a,b,oe,Equiv.swap_apply_def]]
      --> ⊢ cf up s ^ 2 * V (s i) (s j) = cf up s * cf up s * (v (s i) (s i) (s j) (s j) * 1) + … * (… * 1)
      by_cases m:s∈SG N up
      --> m : s ∈ SG N up
      · simp only [cf,if_pos m,mul_mem_cancel_left m,swG,V,m i,m j]
        --> ⊢ sg s ^ 2 * (v (s i) (s i) (s j) (s j) - if ↑i < up ↔ ↑j < up then v (s i) (s j) (s j) (s i) else 0) = sg s * sg s * (v (s i) (s i) (s j) (s j) * 1) + (sg s * if ↑i < up ↔ ↑j < up then sg (s * Equiv.swap i j) else 0) * …
        split_ifs <;> simp [sg,Ne.symm n,sq]; /-> h✝ : ↑i < up ↔ ↑j < up  ⊢ ↑↑(Equiv.Perm.sign s) * ↑↑(Equiv.Perm.sign s) * (v (s i) (s i) (s j) (s j) - v (s i) (s j) (s j) (s i)) = ↑↑(Equiv.Perm.sign s) * ↑↑(Equiv.Perm.sign s) * v (s i) (s i) (s j) (s j) + -(↑↑(Equiv.Perm.sign s) * ↑↑(Equiv.Perm.sign s) * v (s i) (s j) (s j) (s i)) -/ ring
      --> m : s ∉ SG N up
      · simp [cf,m]
    --> ⊢ ∀ (x : Equiv.Perm (Fin N)), x ≠ s ∧ x ≠ s * Equiv.swap i j → cf up s * cf up x * (v (s i) (x i) (s j) (x j) * ∏ k, if k = i ∨ k = j then 1 else O (s k) (x k)) = 0
    intro t n
    --> t : Equiv.Perm (Fin N);  n : t ≠ s ∧ t ≠ s * Equiv.swap i j
    --> ⊢ cf up s * cf up t * (v (s i) (t i) (s j) (t j) * ∏ k, if k = i ∨ k = j then 1 else O (s k) (t k)) = 0
    obtain ⟨k,a,b⟩ : ∃ k,¬(k=i∨k=j) ∧ s k≠t k := by
      by_contra c; /-> c : ¬∃ k, ¬(k = i ∨ k = j) ∧ s k ≠ t k  ⊢ False -/ exact (agree i j fun k h=>by_contra fun b=>c ⟨k,h,b⟩).elim n.1 n.2
    (by_cases ms:s∈SG N up; swap; simp [cf,ms]; by_cases mt:t∈SG N up; swap; simp [cf,mt]; rw [prod_eq_zero (mem_univ k) (by simp [a,b,oe _ _ ((ms k).trans (mt k).symm)])]; /-> ms : s ∈ SG N up;  mt : t ∈ SG N up  ⊢ cf up s * cf up t * (v (s i) (t i) (s j) (t j) * 0) = 0 -/ simp)
  --> H : ∀ (i j : Fin N), HI volume (fun x => Sl up (fun x => p) x ^ 2 * (1 / ‖x i - x j‖)) (∑ s, cf up s ^ 2 * V (s i) (s j))
  refine (HI.sum univ fun i=>HI.sum univ (H i)).cg (fun _=>rfl) ?_
  --> ⊢ (∑ s, cf up s ^ 2) * … = ∑ i, ∑ i_1, ∑ s, cf up s ^ 2 * V (s i) (s i_1)
  rw [sum_comm_cycle,sum_mul]; refine sum_congr rfl fun s _=>?_
  --> s : Equiv.Perm (Fin N);  x✝ : s ∈ univ  ⊢ cf up s ^ 2 * … = ∑ x, ∑ y, cf up s ^ 2 * V (s x) (s y)
  simp only [←mul_sum,Equiv.sum_comp s (V _)]; /-> ⊢ … = cf up s ^ 2 * ∑ i, ∑ i_1, V (s i) i_1 -/ rw [Equiv.sum_comp s fun a=>∑ b,V a b]
end
lemma Slp {N} (up) (p:Fin N→Space→ℝ) : Pauli up (Sl up fun _=>p) := by
  intro i j n h x
  --> i j : Fin N;  n : i ≠ j;  h : ↑i < up ↔ ↑j < up;  x : Fin N → Space
  --> ⊢ Sl up (fun x => p) (x ∘ ⇑(Equiv.swap i j)) = -Sl up (fun x => p) x
  simp only [Sl]; rw [←Equiv.sum_comp (Equiv.mulRight (Equiv.swap i j)),←sum_neg_distrib]
  --> ⊢ ∑ i_1, cf up ((Equiv.mulRight (Equiv.swap i j)) i_1) * ∏ x_1, p (((Equiv.mulRight (Equiv.swap i j)) i_1) x_1) ((x ∘ ⇑(Equiv.swap i j)) x_1) = ∑ x_1, -(cf up x_1 * ∏ x_2, p (x_1 x_2) (x x_2))
  refine sum_congr rfl fun s _=>?_
  --> s : Equiv.Perm (Fin N);  x✝ : s ∈ univ
  --> ⊢ cf up ((Equiv.mulRight (Equiv.swap i j)) s) * ∏ x_1, p (((Equiv.mulRight (Equiv.swap i j)) s) x_1) ((x ∘ ⇑(Equiv.swap i j)) x_1) = -(cf up s * ∏ x_1, p (s x_1) (x x_1))
  rw [←neg_mul]; congr 1
  --> ⊢ cf up ((Equiv.mulRight (Equiv.swap i j)) s) = -cf up s
  · have e : s*Equiv.swap i j∈SG N up ↔ s∈SG N up := mul_mem_cancel_right (swG.2 h)
    by_cases q:s∈SG N up <;> simp [cf,e,q,sg,n]
  --> ⊢ ∏ x_1, p (((Equiv.mulRight (Equiv.swap i j)) s) x_1) ((x ∘ ⇑(Equiv.swap i j)) x_1) = ∏ x_1, p (s x_1) (x x_1)
  · exact Equiv.prod_comp (Equiv.swap i j) fun k=>p (s k) (x k)
lemma ddu {N} {u:(Fin N→Space)→ℝ} (h:ContDiff ℝ (⊤:ℕ∞) u) (i k x y) : dd u i k (Function.update x i y)=fderiv ℝ (fun y=>u (Function.update x i y)) y (ee k) := by
  have := ((h.differentiable (by simp) _).hasFDerivAt.comp y (hasFDerivAt_update (𝕜:=ℝ) x (i:=i) y)).fderiv
  --> this : fderiv ℝ (u ∘ Function.update x i) y = fderiv ℝ u (Function.update x i y) ∘SL ContinuousLinearMap.pi (Pi.single i (ContinuousLinearMap.id ℝ Space))
  rw [Function.comp_def] at this; rw [this,dd,ContinuousLinearMap.comp_apply]; congr 1; funext j
  --> this : fderiv ℝ (fun x_1 => u (Function.update x i x_1)) y = …;  j : Fin N
  --> ⊢ Pi.single i (ee k) j = (ContinuousLinearMap.pi (Pi.single i (ContinuousLinearMap.id ℝ Space))) (ee k) j
  by_cases e:j=i <;> simp [e]
lemma Sls {N} (up) {p:Fin N→Space→ℝ} (h:∀ a,ContDiff ℝ (⊤:ℕ∞) (p a)) : ContDiff ℝ (⊤:ℕ∞) (Sl up fun _=>p) := by unfold Sl; /-> ⊢ ContDiff ℝ ↑⊤ fun x => ∑ s, cf up s * ∏ k, (fun x => p) k (s k) (x k) -/ fun_prop
lemma Slb {N} (up) {p:Fin N→Space→ℝ} (h:∀ a,BM (p a)) : BM (Sl up fun _=>p) := BM.sum _ fun s=>(BM.const _).mul (by
  --> ⊢ BM fun x => ∏ k, (fun x => p) k (s k) (x k)
  have := prod_induction (s:=univ) (fun i (x:Fin N→Space)=>p (s i) (x i)) BM (fun _ _ a b=>a.mul b) (BM.const 1) fun i _=>(h _).cp (measurable_pi_apply i)
  --> this : BM (∏ x, fun x_1 => p (s x) (x_1 x))
  rwa [prod_fn] at this)
lemma cfp (N up) : 0<∑ s,cf (N:=N) up s^2 := sum_pos' (fun _ _=>sq_nonneg _) ⟨1,mem_univ _,by simp [cf,sg]⟩
lemma Sld {N} (up) {p:Fin N→Space→ℝ} (h:∀ a,ContDiff ℝ (⊤:ℕ∞) (p a)) (i k x) : dd (Sl up fun _=>p) i k x=Sl up (fun j=>if j=i then (fun a y=>fderiv ℝ (p a) y (ee k)) else p) x := by
  have := ddu (Sls up h) i k x (x i)
  --> this : dd (Sl up fun x => p) i k (Function.update x i (x i)) = (fderiv ℝ (fun y => Sl up (fun x => p) (Function.update x i y)) (x i)) (ee k)
  rw [Function.update_eq_self] at this; rw [this]
  --> this : dd (Sl up fun x => p) i k x = (fderiv ℝ (fun y => Sl up (fun x => p) (Function.update x i y)) (x i)) (ee k)
  --> ⊢ (fderiv ℝ (fun y => Sl up (fun x => p) (Function.update x i y)) (x i)) (ee k) = …
  obtain _|N := N; /-> p : Fin 0 → Space → ℝ;  h : ∀ (a : Fin 0), ContDiff ℝ (↑⊤) (p a);  i : Fin 0;  x : Fin 0 → Space -/ exact i.elim0
  --> p : Fin (N + 1) → Space → ℝ;  h : ∀ (a : Fin (N + 1)), ContDiff ℝ (↑⊤) (p a);  i : Fin (N + 1)
  --> x : Fin (N + 1) → Space
  simp only [Sl,Fin.prod_univ_succAbove _ i,Function.update_apply,Fin.succAbove_ne,if_true,if_false]
  --> ⊢ (fderiv ℝ (fun y => ∑ x_1, cf up x_1 * (p (x_1 i) y * ∏ x_2, p (x_1 (i.succAbove x_2)) (x (i.succAbove x_2)))) (x i)) (ee k) = ∑ x_1, cf up x_1 * ((fderiv ℝ (p (x_1 i)) (x i)) (ee k) * ∏ x_2, p (x_1 (i.succAbove x_2)) (x (i.succAbove x_2)))
  rw [(HasFDerivAt.fun_sum (u:=univ) fun (s:Equiv.Perm (Fin (N+1))) _=>(((h (s i)).differentiable (by simp) (x i)).hasFDerivAt.mul_const _).const_mul _).fderiv]
  --> ⊢ (∑ i_1, cf up i_1 • (∏ x_1, p (i_1 (i.succAbove x_1)) (x (i.succAbove x_1))) • fderiv ℝ (p (i_1 i)) (x i)) (ee k) = …
  simp [mul_comm]

end
section

open Function (update)
section
variable {N:ℕ} {μ:Measure Space} [IsFiniteMeasure μ]
lemma slice (i:Fin N) {f g:(Fin N→Space)→ℝ} (a:Integrable f (.pi fun _=>μ)) (b:Integrable g (.pi fun _=>μ)) (h:∀ x,∫ y,f (update x i y) ∂μ≤ ∫ y,g (update x i y) ∂μ) : ∫ x,f x ∂.pi (fun _=>μ)≤ ∫ x,g x ∂.pi (fun _=>μ) := by
  obtain _|N := N; /-> i : Fin 0;  f g : (Fin 0 → Space) → ℝ;  h : ∀ (x : Fin 0 → Space), ∫ (y : Space), f (update x i y) ∂μ ≤ ∫ (y : Space), g (update x i y) ∂μ  ⊢ (∫ (x : Fin 0 → Space), f x ∂Measure.pi fun x => μ) ≤ ∫ (x : Fin 0 → Space), g x ∂Measure.pi fun x => μ -/ exact i.elim0
  --> i : Fin (N + 1);  f g : (Fin (N + 1) → Space) → ℝ
  --> h : ∀ (x : Fin (N + 1) → Space), ∫ (y : Space), f (update x i y) ∂μ ≤ ∫ (y : Space), g (update x i y) ∂μ
  --> ⊢ (∫ (x : Fin (N + 1) → Space), f x ∂Measure.pi fun x => μ) ≤ ∫ (x : Fin (N + 1) → Space), g x ∂Measure.pi fun x => μ
  have a := (insMP (fun _=>μ) i).integrable_comp_of_integrable a
  --> a : Integrable (f ∘ fun z => i.insertNth z.1 z.2) (μ.prod (Measure.pi fun j => μ))
  have b := (insMP (fun _=>μ) i).integrable_comp_of_integrable b
  --> b : Integrable (g ∘ fun z => i.insertNth z.1 z.2) (μ.prod (Measure.pi fun j => μ))
  rw [Function.comp_def] at a b
  --> a : Integrable (fun x => f (i.insertNth x.1 x.2)) (μ.prod (Measure.pi fun j => μ))
  --> b : Integrable (fun x => g (i.insertNth x.1 x.2)) (μ.prod (Measure.pi fun j => μ))
  rw [insI _ i,insI _ i,integral_prod_symm _ a,integral_prod_symm _ b]
  --> ⊢ (∫ (y : Fin N → Space), ∫ (x : Space), f (i.insertNth (x, y).1 (x, y).2) ∂μ ∂Measure.pi fun j => μ) ≤ ∫ (y : Fin N → Space), ∫ (x : Space), g (i.insertNth (x, y).1 (x, y).2) ∂μ ∂Measure.pi fun j => μ
  exact integral_mono a.integral_prod_right b.integral_prod_right fun x=>by simpa using h (i.insertNth 0 x)
def Pj (μ:Measure Space) (f:Space→ℝ) (u:(Fin N→Space)→ℝ) (i:Fin N) (x:Fin N→Space) := (∫ y,f y*u (update x i y) ∂μ)*f (x i)
variable {f:Space→ℝ} {u:(Fin N→Space)→ℝ}
lemma Pjb (a:BM f) (b:BM u) (i) : BM (Pj μ f u i) := (((a.cp measurable_snd).mul (b.cp (measurable_update' (a:=i)))).ig μ).mul (a.cp (measurable_pi_apply i))
lemma Pj2 (n:∫ y,f y*f y ∂μ=1) (i x) : ∫ y,Pj μ f u i (update x i y)^2 ∂μ=(∫ y,f y*u (update x i y) ∂μ)^2 := by
  simp only [←sq] at n; /-> n : ∫ (y : Space), f y ^ 2 ∂μ = 1 -/ simp [Pj,mul_pow,integral_const_mul,n]
lemma occ {up} (a:BM f) (b:BM u) (n:∫ y,f y*f y ∂μ=1) (P:Pauli up u) : ∑ i,∫ x,Pj μ f u i x^2 ∂.pi (fun _=>μ)≤ 2*∫ x,u x^2 ∂.pi (fun _=>μ) := by
  let m := Measure.pi fun _:Fin N=>μ
  let p := Pj μ f u
  have B i : BM (p i) := Pjb a b i
  have K i {v} (c:BM v) : ∫ x,p i x*v x ∂m=∫ x,p i x*Pj μ f v i x ∂m := by
    have e x : ∫ y,p i (update x i y)*v (update x i y) ∂μ=∫ y,p i (update x i y)*Pj μ f v i (update x i y) ∂μ := by
      simp only [p,Pj,Function.update_idem,Function.update_self,mul_assoc,integral_const_mul,mul_left_comm (f _) (integral _ _),n,mul_one]
    have I := ((B i).mul c).int (μ:=m)
    --> I : Integrable (fun x => p i x * v x) m
    have J := ((B i).mul (Pjb (μ:=μ) a c i)).int (μ:=m)
    --> J : Integrable (fun x => p i x * Pj μ f v i x) m
    exact le_antisymm (slice i I J fun x=>(e x).le) (slice i J I fun x=>(e x).ge)
  have O (i j:Fin N) (ne:i≠j) (h:i.1<up ↔ j.1<up) : ∫ x,p i x*p j x ∂m=0 := by
    have z x : ∫ y,f y*p j (update x i y) ∂μ=0 := by
      let g y z := f y*(f z*u (update (update x i y) j z))
      have an y z : g z y= -g y z := by
        have : update (update x i z) j y=update (update x i y) j z∘Equiv.swap i j := by
          funext k; /-> k : Fin N  ⊢ update (update x i z) j y k = (update (update x i y) j z ∘ ⇑(Equiv.swap i j)) k -/ by_cases c:k=i <;> by_cases d:k=j <;> simp [c,d,ne,ne.symm,Equiv.swap_apply_def]
        simp only [g]; rw [this,P i j ne h]; /-> ⊢ f z * (f y * -u (update (update x i y) j z)) = -(f y * (f z * u (update (update x i y) j z))) -/ ring
      have s := integral_integral_swap (μ:=μ) (ν:=μ) (f:=g) ((a.cp measurable_fst).mul ((a.cp measurable_snd).mul (b.cp (by fun_prop)))).int
      --> s : ∫ (x : Space), ∫ (y : Space), g x y ∂μ ∂μ = ∫ (y : Space), ∫ (x : Space), g x y ∂μ ∂μ
      conv_rhs at s => enter [2,y,2,z]; rw [an]
      --> s : ∫ (x : Space), ∫ (y : Space), g x y ∂μ ∂μ = ∫ (y : Space), ∫ (z : Space), -g y z ∂μ ∂μ
      simp only [integral_neg] at s; simp only [g,integral_const_mul] at s
      --> s : ∫ (x_1 : Space), f x_1 * ∫ (a : Space), f a * u (update (update x i x_1) j a) ∂μ ∂μ = -∫ (x_1 : Space), f x_1 * ∫ (a : Space), f a * u (update (update x i x_1) j a) ∂μ ∂μ
      simp only [p,Pj,Function.update_of_ne ne.symm,←mul_assoc,integral_mul_const]
      --> ⊢ (∫ (a : Space), f a * ∫ (y : Space), f y * u (update (update x i a) j y) ∂μ ∂μ) * f (x j) = 0
      exact mul_eq_zero_of_left (by linarith) _
    rw [K i (B j)]; /-> ⊢ ∫ (x : Fin N → Space), p i x * Pj μ f (p j) i x ∂m = 0 -/ simp [Pj,z]
  have Q i : ∫ x,p i x*u x ∂m=∫ x,p i x^2 ∂m := by simpa only [sq] using K i b
  change ∑ i,∫ x,p i x^2 ∂m≤ 2*∫ x,u x^2 ∂m
  clear_value p
  have S (s:Finset (Fin N)) (h:∀ i∈s,∀ j∈s,(i.1<up ↔ j.1<up)) : ∑ i∈s,∫ x,p i x^2 ∂m≤ ∫ x,u x^2 ∂m := by
    have := integral_mono (μ:=m) (f:=fun x=>2*∑ i∈s,p i x*u x) (g:=fun x=>u x^2+∑ i∈s,∑ j∈s,p i x*p j x) (by bm) (by bm) fun x=>by
      --> x : Fin N → Space
      --> ⊢ (fun x => 2 * ∑ i ∈ s, p i x * u x) x ≤ (fun x => u x ^ 2 + ∑ i ∈ s, ∑ j ∈ s, p i x * p j x) x
      simp only [←mul_sum,←sum_mul]; /-> ⊢ 2 * ((∑ i ∈ s, p i x) * u x) ≤ u x ^ 2 + (∑ i ∈ s, p i x) * ∑ i ∈ s, p i x -/ nlinarith [sq_nonneg (u x-∑ i∈s,p i x)]
    --> this : ∫ (x : Fin N → Space), 2 * ∑ i ∈ s, p i x * u x ∂m ≤ ∫ (x : Fin N → Space), u x ^ 2 + ∑ i ∈ s, ∑ j ∈ s, p i x * p j x ∂m
    rw [integral_const_mul,integral_add (by bm) (by bm),integral_finset_sum _ (by bm),integral_finset_sum _ (by bm)] at this
    --> this : 2 * ∑ i ∈ s, ∫ (a : Fin N → Space), p i a * u a ∂m ≤ ∫ (a : Fin N → Space), u a ^ 2 ∂m + ∑ i ∈ s, ∫ (a : Fin N → Space), ∑ j ∈ s, p i a * p j a ∂m
    have e i (k:i∈s) : ∫ x,∑ j∈s,p i x*p j x ∂m=∫ x,p i x^2 ∂m := by
      rw [integral_finset_sum _ (by bm),sum_eq_single_of_mem i k fun j l ne=>O i j ne.symm (h i k j l)]; /-> ⊢ ∫ (x : Fin N → Space), p i x * p i x ∂m = ∫ (x : Fin N → Space), p i x ^ 2 ∂m -/ simp only [sq]
    rw [sum_congr rfl e] at this; simp only [Q] at this; /-> this : 2 * ∑ x ∈ s, ∫ (x_1 : Fin N → Space), p x x_1 ^ 2 ∂m ≤ ∫ (a : Fin N → Space), u a ^ 2 ∂m + ∑ x ∈ s, ∫ (x_1 : Fin N → Space), p x x_1 ^ 2 ∂m -/ linarith
  rw [←sum_filter_add_sum_filter_not _ fun i:Fin N=>i.1<up,two_mul]
  --> ⊢ ∑ x with ↑x < up, ∫ (x_1 : Fin N → Space), p x x_1 ^ 2 ∂m + ∑ x with ¬↑x < up, ∫ (x_1 : Fin N → Space), p x x_1 ^ 2 ∂m ≤ ∫ (x : Fin N → Space), u x ^ 2 ∂m + ∫ (x : Fin N → Space), u x ^ 2 ∂m
  apply add_le_add <;> apply S <;> intro i a j b <;> simp only [mem_filter] at a b <;> tauto
end
abbrev Cf := Fin 41→Space
abbrev PM (K:Set Space) := Measure.pi fun _:Fin 41=>volume.restrict K
lemma PMe (K) : PM K=volume.restrict (Set.univ.pi fun _=>K) := (Measure.restrict_pi_pi _ _).symm
lemma PMi {K} (c:IsCompact K) {f:Cf→ℝ} (h:LocallyIntegrable f) : Integrable f (PM K) := by rw [PMe]; /-> ⊢ Integrable f (volume.restrict (Set.univ.pi fun x => K)) -/ exact h.integrableOn_isCompact (isCompact_univ_pi fun _=>c)
lemma loc1 (i:Fin 41) {w:Space→ℝ} (h:Integrable fun x=>NG 1 0 x*w x) : LocallyIntegrable fun x:Cf=>w (x i) :=
  locd (pr1 (g:=fun _=>NG 1 0) i (fun _ _=>NGh one_pos 0) ⟨h,rfl⟩).i (by fun_prop) fun _=>prod_pos fun _ _=>NGpos _
lemma NGb {s:ℝ} (h:0<s) (a) : BM (NG s a) := BM.mul ⟨by fun_prop,1,fun x=>by rw [abs_exp,exp_le_one_iff,neg_div,neg_nonpos]; positivity⟩ (BM.const _)
lemma locP : LocallyIntegrable (pot (N:=41)) := by
  have A i j : LocallyIntegrable fun x:Cf=>1/‖x i-x j‖ := by
    by_cases e:j=i
    --> e : j = i
    · simpa [e] using locallyIntegrable_const (X:=Cf) (μ:=volume) (0:ℝ)
    --> e : ¬j = i
    exact locd (pr2 e (fun _=>NGh one_pos 0) (CK2 one_pos one_pos 0 0)).i (by fun_prop) fun _=>prod_pos fun _ _=>NGpos _
  have B i a : LocallyIntegrable fun x:Cf=>1/‖x i-a‖ := by simpa only [CKz,norm_sub_rev a] using loc1 i (CKc one_pos le_rfl 0 a).i
  exact (((locallyIntegrable_finset_sum univ fun i _=>locallyIntegrable_finset_sum univ fun j _=>A i j).smul (1/2:ℝ)).sub (locallyIntegrable_finset_sum univ fun (a:Fin 2) _=>(locallyIntegrable_finset_sum univ fun i _=>B i (PA a)).smul (ZZ a))).add (locallyIntegrable_const _)
def g2 (u:Cf→ℝ) (i x) := ∑ k,dd u i k x^2
def en (u:Cf→ℝ) (x) := 1/2*∑ i,g2 u i x+pot x*u x^2
abbrev Sy (up) := (molecule 41 up nuclei).confine region
lemma ene (up u) : (Sy up).energy u=∫ x,en u x := by
  unfold Particles.energy; congr 1; ext x; rw [pote,en]; congr 1
  --> x : Fin 41 → Space  ⊢ kinetic (Sy up).mass u x = 1 / 2 * ∑ i, g2 u i x
  simp only [kinetic,g2,dd,ee,mul_sum,show ∀ i,(Sy up).mass i=1 from fun _=>rfl]
  --> ⊢ ∑ x_1, ∑ x_2, (fderiv ℝ u x) (Pi.single x_1 (EuclideanSpace.single x_2 1)) ^ 2 / (2 * 1) = ∑ x_1, ∑ i, 1 / 2 * (fderiv ℝ u x) (Pi.single x_1 (EuclideanSpace.single i 1)) ^ 2
  exact sum_congr rfl fun _ _=>sum_congr rfl fun _ _=>by ring
lemma g2c {u} (h:ContDiff ℝ (⊤:ℕ∞) u) (i) : Continuous (g2 u i) := by have := h.continuous_fderiv (by simp); unfold g2 dd; /-> this : Continuous (fderiv ℝ u)  ⊢ Continuous fun x => ∑ k, (fderiv ℝ u x) (Pi.single i (ee k)) ^ 2 -/ fun_prop
lemma enl {u} (h:ContDiff ℝ (⊤:ℕ∞) u) : LocallyIntegrable (en u) := ((continuous_finset_sum univ fun i _=>g2c h i).const_mul _).locallyIntegrable.add (locm locP (h.continuous.pow 2))
lemma many (F:Facts) {K} (h:region⊆K) (c:IsCompact K) {u:Cf→ℝ} (s:ContDiff ℝ (⊤:ℕ∞) u) (b:BM u) :
    CC*∫ x,u x^2 ∂PM K+∑ i,(eps*∫ x,g2 u i x ∂PM K-∑ j,la j*∫ x,Pj (volume.restrict K) (ob j) u i x^2 ∂PM K)≤ ∫ x,en u x ∂PM K := by
  have := isFiniteMeasure_restrict.2 (c.measure_lt_top (μ:=volume)).ne
  --> this : IsFiniteMeasure (volume.restrict K)
  have o := obON F h
  --> o : ON (volume.restrict K) ob
  have I i : Integrable (fun x=>kap*g2 u i x+WW (x i)*u x^2) (PM K) := PMi c (((g2c s i).const_mul _).locallyIntegrable.add (locm (loc1 (w:=WW) i ((NGb one_pos 0).mi ((WAi 0).add (WAi 1)))) (s.continuous.pow 2)))
  have A := ((HI.mk (b.sq.int (μ:=PM K)) rfl).mul CC).add (HI.sum univ fun i=>((HI.mk (PMi c (g2c s i).locallyIntegrable) rfl).mul eps).add ⟨I i,rfl⟩)
  --> A : HI (PM K) (fun x => CC * u x ^ 2 + ∑ i, (eps * g2 u i x + (kap * g2 u i x + WW (x i) * u x ^ 2))) (CC * ∫ (x : Cf), u x ^ 2 ∂PM K + ∑ i, (eps * ∫ (x : Cf), g2 u i x ∂PM K + ∫ (x : Cf), kap * g2 u i x + WW (x i) * u x ^ 2 ∂PM K))
  refine le_trans ?_ (integral_mono_ae A.i (PMi c (enl s)) ?_)
  --> ⊢ … ≤ ∫ (x : Fin 41 → Space), CC * u x ^ 2 + ∑ i, (eps * g2 u i x + (kap * g2 u i x + WW (x i) * u x ^ 2)) ∂PM K
  · rw [A.e]; refine add_le_add le_rfl (sum_le_sum fun i _=>?_)
    --> i : Fin 41;  x✝ : i ∈ univ
    --> ⊢ … - … ≤ eps * ∫ (x : Cf), g2 u i x ∂PM K + ∫ (x : Cf), kap * g2 u i x + WW (x i) * u x ^ 2 ∂PM K
    have B j := Pjb (μ:=volume.restrict K) (o.b j) b i
    --> B : ∀ (j : OI), BM (Pj (volume.restrict K) (ob j) u i)
    rw [sub_eq_add_neg,add_le_add_iff_left,←isum _ _ fun j=>(B j).sq.int,←integral_neg]
    --> ⊢ ∫ (a : Fin 41 → Space), -∑ i_1, la i_1 * Pj (volume.restrict K) (ob i_1) u i a ^ 2 ∂PM K ≤ …
    refine slice i (BM.sum _ fun j=>(BM.const _).mul (B j).sq).int.neg (I i) fun x=>?_
    --> x : Fin 41 → Space
    --> ⊢ ∫ (y : Space) in K, -∑ i_1, la i_1 * Pj (volume.restrict K) (ob i_1) u i (update x i y) ^ 2 ∂volume ≤ ∫ (y : Space) in K, kap * g2 u i (update x i y) + WW (update x i y i) * u (update x i y) ^ 2 ∂volume
    rw [integral_neg,isum _ _ fun j=>((B j).cp (measurable_update x)).sq.int]
    --> ⊢ -∑ i_1, la i_1 * ∫ (x_1 : Space) in K, Pj (volume.restrict K) (ob i_1) u i (update x i x_1) ^ 2 ∂volume ≤ …
    have e j := Pj2 (u:=u) ((o.o j j).trans (if_pos rfl)) i x
    --> e : ∀ (j : OI), ∫ (y : Space) in K, Pj (volume.restrict K) (ob j) u i (update x i y) ^ 2 ∂volume = (∫ (y : Space) in K, ob j y * u (update x i y) ∂volume) ^ 2
    simp only [e,g2,ddu s]
    --> ⊢ -∑ x_1, la x_1 * (∫ (y : Space) in K, ob x_1 y * u (update x i y) ∂volume) ^ 2 ≤ ∫ (y : Space) in K, kap * ∑ x_1, (fderiv ℝ (fun y => u (update x i y)) y) (ee x_1) ^ 2 + … ∂volume
    simp only [Function.update_self]; /-> ⊢ … ≤ ∫ (y : Space) in K, … + WW y * u (update x i y) ^ 2 ∂volume -/ exact neg_le_iff_add_nonneg.2 (oneb F h c ⟨fun y=>u (update x i y),s.comp (contDiff_update _ x i)⟩)
  --> ⊢ (fun x => CC * u x ^ 2 + ∑ i, (eps * g2 u i x + (kap * g2 u i x + WW (x i) * u x ^ 2))) ≤ᵐ[PM K] en u
  · rw [PMe]; apply ae_restrict_of_ae
    --> ⊢ ∀ᵐ (x : Fin 41 → Space), … x ≤ en u x
    have p : ∀ᵐ x:Cf,∀ i a,x i≠PA a := ae_all_iff.2 fun i=>ae_all_iff.2 fun a=>Measure.ae_eval_ne _ i _
    have q : ∀ᵐ x:Cf,∀ i j,i≠j → x i≠x j := ae_all_iff.2 fun i=>ae_all_iff.2 fun j=>ae_all_iff.2 fun n=>by
      --> i j : Fin 41;  n : i ≠ j  ⊢ ∀ᵐ (a : Cf), a i ≠ a j
      refine measure_eq_zero_iff_ae_notMem.1 (Measure.addHaar_submodule (volume:Measure Cf) (LinearMap.eqLocus (LinearMap.proj i:Cf→ₗ[ℝ]Space) (LinearMap.proj j)) fun e=>?_)
      --> e : (LinearMap.proj i).eqLocus (LinearMap.proj j) = ⊤  ⊢ False
      have := Submodule.eq_top_iff'.1 e (Pi.single j (ee 0))
      --> this : Pi.single j (ee 0) ∈ (LinearMap.proj i).eqLocus (LinearMap.proj j)
      simp [n,ee,eq_comm] at this
    filter_upwards [p,q] with x p q
    --> x : Fin 41 → Space;  p : ∀ (i : Fin 41) (a : ℕ), x i ≠ PA a;  q : ∀ (i j : Fin 41), i ≠ j → x i ≠ x j
    --> ⊢ CC * u x ^ 2 + ∑ i, (eps * g2 u i x + (kap * g2 u i x + WW (x i) * u x ^ 2)) ≤ en u x
    simp only [en,sum_add_distrib,←mul_sum,←sum_mul,kap]
    --> ⊢ CC * u x ^ 2 + (eps * ∑ i, g2 u i x + ((1 / 2 - eps) * ∑ i, g2 u i x + (∑ i, WW (x i)) * u x ^ 2)) ≤ 1 / 2 * ∑ i, g2 u i x + pot x * u x ^ 2
    linear_combination u x^2*onsager F x p q
lemma lab (F:Facts) (a:Fin 2) (l:Fin 3) (k:Fin 4) : 0≤ lam a l k ∧ lam a l k≤ 1000 := by have := F.2.2.2.2.2.1 a a.2 l l.2 k k.2; /-> this : 0 < fn ↑a ↑l ↑k ∧ 0 ≤ lam ↑a ↑l ↑k ∧ lam ↑a ↑l ↑k ≤ 1000 ∧ ff (↑a) (↑l) (↑k) 0 = 0 -/ exact ⟨this.2.1,this.2.2.1⟩
lemma las (f:ℝ→ℝ) (h:∀ (a:Fin 2) (l:Fin 3) (k:Fin 4),0≤ f (lam a l k)) : ∑ j,f (la j)≤ ∑ a∈range 2,∑ l∈range 3,∑ k∈range 4,(2*(l:ℝ)+1)*f (lam a l k) := by
  simp only [Fintype.sum_prod_type,sum_range,←mul_sum,la]
  --> ⊢ ∑ x, ∑ x_1, ∑ x_2, f (lam ↑x ↑x_1.fst ↑x_2) ≤ ∑ i, ∑ i_1, (2 * ↑↑i_1 + 1) * ∑ i_2, f (lam ↑i ↑i_1 ↑i_2)
  exact sum_le_sum fun a _=>Ycard (fun l=>∑ k:Fin 4,f (lam a l k)) fun l=>sum_nonneg fun k _=>h a l k
lemma regb : ∃ r,region⊆Metric.closedBall 0 r := ⟨10,fun x ⟨a,b,c⟩=>by
  --> ⊢ x ∈ Metric.closedBall 0 10
  rw [mem_closedBall_zero_iff]; rw [abs_lt] at a b c; /-> a : -2.9 < x.ofLp 0 ∧ x.ofLp 0 < 2.9;  b : -4.1 < x.ofLp 1 ∧ x.ofLp 1 < 4.1;  c : -4.8 < x.ofLp 2 ∧ x.ofLp 2 < 4.8  ⊢ ‖x‖ ≤ 10 -/ nlinarith [nsq x,a.1,a.2,b.1,b.2,c.1,c.2]⟩
lemma free (F:Facts) {u:Cf→ℝ} {up} (s:ContDiff ℝ (⊤:ℕ∞) u) (b:BM u) (P:Pauli up u) {g v} (G:HI volume g v) (l:∀ x,en u x-E0*u x^2≤ g x) : 0≤ v := by
  have H {K} (h:region⊆K) (c:IsCompact K) : 0≤ ∫ x,g x ∂PM K := by
    have := isFiniteMeasure_restrict.2 (c.measure_lt_top (μ:=volume)).ne
    --> this : IsFiniteMeasure (volume.restrict K)
    have o := obON F h
    --> o : ON (volume.restrict K) ob
    refine le_trans ?_ (integral_mono ((PMi c (enl s)).sub (b.sq.int.const_mul E0)) (PMi c G.i.locallyIntegrable) l)
    --> ⊢ 0 ≤ ∫ (x : Fin 41 → Space), (en u - fun x => E0 * u x ^ 2) x ∂PM K
    rw [integral_sub' (PMi c (enl s)) (b.sq.int.const_mul E0),integral_const_mul,E0]
    --> ⊢ 0 ≤ ∫ (a : Cf), en u a ∂PM K - (CC - 2 * ∑ a ∈ range 2, ∑ l ∈ range 3, ∑ k ∈ range 4, (2 * ↑l + 1) * lam a l k) * ∫ (a : Cf), u a ^ 2 ∂PM K
    have A := many F h c s b
    --> A : CC * ∫ (x : Fin 41 → Space), u x ^ 2 ∂PM K + ∑ i, (eps * ∫ (x : Fin 41 → Space), g2 u i x ∂PM K - ∑ j, la j * ∫ (x : Fin 41 → Space), Pj (volume.restrict K) (ob j) u i x ^ 2 ∂PM K) ≤ ∫ (x : Fin 41 → Space), en u x ∂PM K
    rw [sum_sub_distrib,sum_comm] at A; simp only [←mul_sum] at A
    --> A : … + (eps * ∑ i, … - ∑ x, la x * ∑ i, ∫ (x_1 : Fin 41 → Space), Pj (volume.restrict K) (ob x) u i x_1 ^ 2 ∂PM K) ≤ …
    have B := sum_le_sum (s:=univ) fun j _=>mul_le_mul_of_nonneg_left (occ (o.b j) b ((o.o j j).trans (if_pos rfl)) P) (show 0≤ la j from (lab F _ _ _).1)
    --> B : (∑ i, la i * ∑ i_1, ∫ (x : Fin 41 → Space), Pj (volume.restrict K) (ob i) u i_1 x ^ 2 ∂Measure.pi fun x => volume.restrict K) ≤ ∑ i, la i * (2 * ∫ (x : Fin 41 → Space), u x ^ 2 ∂Measure.pi fun x => volume.restrict K)
    rw [←sum_mul] at B
    --> B : … ≤ (∑ i, la i) * …
    have C := las (fun x=>x) fun a l k=>(lab F a l k).1
    --> C : ∑ j, la j ≤ ∑ a ∈ range 2, ∑ l ∈ range 3, ∑ k ∈ range 4, (2 * ↑l + 1) * lam a l k
    have D : 0≤ eps*∑ i,∫ x,g2 u i x ∂PM K := mul_nonneg F.1.1.le (by unfold g2; /-> ⊢ 0 ≤ ∑ i, ∫ (x : Fin 41 → Space), ∑ k, dd u i k x ^ 2 ∂PM K -/ positivity)
    have C := mul_le_mul_of_nonneg_right C (show 0≤ ∫ x,u x^2 ∂PM K by positivity)
    --> C : (∑ j, la j) * ∫ (x : Fin 41 → Space), u x ^ 2 ∂PM K ≤ (∑ a ∈ range 2, …) * ∫ (x : Fin 41 → Space), u x ^ 2 ∂PM K
    linarith
  have T := (aecover_closedBall (μ:=volume) (x:=(0:Cf)) Filter.tendsto_id).integral_tendsto_of_countably_generated G.i
  --> T : Filter.Tendsto (fun i => ∫ (x : Cf) in Metric.closedBall 0 (id i), g x) Filter.atTop (nhds (∫ (x : Cf), g x))
  obtain ⟨r,h⟩ := regb
  --> r : ℝ;  h : region ⊆ Metric.closedBall 0 r
  rw [G.e] at T; apply ge_of_tendsto T
  --> T : Filter.Tendsto (fun i => ∫ (x : Cf) in Metric.closedBall 0 (id i), g x) Filter.atTop (nhds v)
  --> ⊢ ∀ᶠ (c : ℝ) in Filter.atTop, 0 ≤ ∫ (x : Cf) in Metric.closedBall 0 (id c), g x
  filter_upwards [Filter.eventually_ge_atTop r,Filter.eventually_ge_atTop (0:ℝ)] with t p q
  --> t : ℝ;  p : r ≤ t;  q : 0 ≤ t  ⊢ 0 ≤ ∫ (x : Cf) in Metric.closedBall 0 (id t), g x
  rw [id,closedBall_pi _ q]
  --> ⊢ 0 ≤ ∫ (x : Cf) in Set.univ.pi fun b => Metric.closedBall (0 b) t, g x
  have := H (h.trans (Metric.closedBall_subset_closedBall p)) (isCompact_closedBall _ _)
  --> this : 0 ≤ ∫ (x : Fin 41 → Space), g x ∂PM (Metric.closedBall 0 t)
  rwa [PMe] at this
lemma L0 (k) : 0<LL k := by unfold LL; /-> ⊢ 0 < if k = 0 then 2.9 else if k = 1 then 4.1 else 4.8 -/ split_ifs <;> norm_num
lemma regi {x} : x∈region ↔ ∀ k:Fin 3,|x k|<LL k := by simp [region,Fin.forall_fin_succ,LL]
def BX : Set Space := WithLp.toLp 2 '' Set.univ.pi fun k:Fin 3=>Set.Icc (-LL k) (LL k)
lemma BXc : IsCompact BX := (isCompact_univ_pi fun _=>isCompact_Icc).image (by fun_prop)
lemma BXr : region⊆BX := fun x h=>⟨x.ofLp,fun k _=>abs_le.1 (regi.1 h k).le,rfl⟩
abbrev bx := volume.restrict BX
instance : IsFiniteMeasure bx := isFiniteMeasure_restrict.2 BXc.measure_lt_top.ne
lemma bxI (f:Space→ℝ) : ∫ x,f x ∂bx=∫ x,f (WithLp.toLp 2 x) ∂.pi fun k:Fin 3=>IM (LL k) := by
  rw [bx,BX,(PiLp.volume_preserving_toLp (Fin 3)).setIntegral_image_emb (MeasurableEquiv.toLp 2 _).measurableEmbedding,volume_pi,Measure.restrict_pi_pi]
  --> ⊢ (∫ (x : Fin 3 → ℝ), f (WithLp.toLp 2 x) ∂Measure.pi fun i => volume.restrict (Set.Icc (-LL ↑i) (LL ↑i))) = …
  simp only [IM,restrict_Ioc_eq_restrict_Icc]
abbrev FI (M:ℕ) := Fin 3→Icc (-M:ℤ) M
def pw (M) (n:FI M) (x:Space) := ∏ k:Fin 3,cas (LL k) (n k) (x k)
def pe (M) (n:FI M) := ∑ k:Fin 3,eps*(π/LL k)^2*((n k).1:ℝ)^2
lemma casM (M:ℕ) (k:Fin 3) : ON (IM (LL k)) fun n:Icc (-M:ℤ) M=>cas (LL k) n := ⟨fun _=>(casON (L0 k)).b _,fun i j=>by simp [(casON (L0 k)).o]⟩
lemma pwON (M) : ON bx (pw M) := ⟨fun n=>((ONpi (casM M)).b n).cp (by fun_prop),fun i j=>by rw [bxI]; /-> ⊢ (∫ (x : Fin 3 → ℝ), pw M i (WithLp.toLp 2 x) * pw M j (WithLp.toLp 2 x) ∂Measure.pi fun k => IM (LL ↑k)) = if i = j then 1 else 0 -/ exact (ONpi (casM M)).o i j⟩
lemma g2b {u} (s:ContDiff ℝ (⊤:ℕ∞) u) (c:HasCompactSupport u) (i:Fin 41) (k) : BM (dd u i k) := by
  have h : Continuous (dd u i k) := (s.continuous_fderiv (by simp)).clm_apply continuous_const
  exact ⟨h.measurable,h.bounded_above_of_compact_support (c.fderiv_apply ℝ _)⟩
lemma kin3 (F:Facts) (M:ℕ) (u:SM) (b:BM u.1) (d:∀ k,BM fun x=>fderiv ℝ u.1 x (ee k)) (z:∀ x,u.1 x≠0 → x∈region) : LF bx (pw M) (pe M) (eps*(π/5)^2*M) u.1≤ eps*∫ x,gr u.1 x ∂bx := by
  have e := F.1.1
  --> e : 0 < eps
  have m : Measurable (WithLp.toLp 2:(Fin 3→ℝ)→Space) := by fun_prop
  have := tensN (E:=eps*(π/5)^2*M) (by positivity) 3 _ _ (casM M) (fun k n=>eps*(π/LL k)^2*(n.1:ℝ)^2) (by intros; positivity) _ (b.cp m) _ (fun k=>(BM.const eps).mul ((d k).cp m).sq) (fun k x=>by
    --> k : Fin 3;  x : Fin 3 → ℝ
    --> ⊢ (LF (IM (LL ↑k)) (fun n => cas (LL ↑k) ↑n) (fun n => eps * (π / LL ↑k) ^ 2 * ↑↑n ^ 2) (eps * (π / 5) ^ 2 * ↑M) fun y => ↑u (WithLp.toLp 2 (update x k y))) ≤ ∫ (y : ℝ), eps * (fderiv ℝ (↑u) (WithLp.toLp 2 (update x k y))) (ee k) ^ 2 ∂IM (LL ↑k)
    have Z t (h:|t|=|LL k|) : u.1 (WithLp.toLp 2 (update x k t))=0 := by
      by_contra n; have := regi.1 (z _ n) k; /-> n : ¬↑u (WithLp.toLp 2 (update x k t)) = 0;  this : |(WithLp.toLp 2 (update x k t)).ofLp k| < LL ↑k  ⊢ False -/ simp [h,abs_of_pos (L0 k)] at this
    have c := SMf u
    --> c : Continuous (fderiv ℝ ↑u)
    refine four (L0 k) (v:=fun t=>fderiv ℝ u.1 (WithLp.toLp 2 (update x k t)) (ee k)) (fun t=>?_) (by fun_prop) (Z _ rfl) (Z _ (abs_neg _)) M e.le ?_
    --> t : ℝ
    --> ⊢ HasDerivAt (fun y => ↑u (WithLp.toLp 2 (update x k y))) ((fderiv ℝ (↑u) (WithLp.toLp 2 (update x k t))) (ee k)) t
    · exact (SMd u _).hasFDerivAt.comp_hasDerivAt t ((EuclideanSpace.equiv (Fin 3) ℝ).symm.hasFDerivAt.comp_hasDerivAt t (hasDerivAt_update x k t))
    --> ⊢ eps * (π / 5) ^ 2 * ↑M ≤ eps * (π / LL ↑k) ^ 2 * ↑M ^ 2
    · have := L0 k
      --> this : 0 < LL ↑k
      have : LL k≤ 5 := by unfold LL; /-> ⊢ (if ↑k = 0 then 2.9 else if ↑k = 1 then 4.1 else 4.8) ≤ 5 -/ split_ifs <;> norm_num
      have : (M:ℝ)≤ M^2 := mod_cast Nat.le_self_pow two_ne_zero M
      gcongr)
  --> this : (LF (Measure.pi fun i => IM (LL ↑i)) (fun n x => ∏ i, cas (LL ↑i) (↑(n i)) (x i)) (fun n => ∑ i, eps * (π / LL ↑i) ^ 2 * ↑↑(n i) ^ 2) (eps * (π / 5) ^ 2 * ↑M) fun y => ↑u (WithLp.toLp 2 y)) ≤ ∑ i, ∫ (x : Fin 3 → ℝ), eps * (fderiv ℝ (↑u) (WithLp.toLp 2 x)) (ee i) ^ 2 ∂Measure.pi fun i => IM (LL ↑i)
  unfold gr; rw [integral_finset_sum _ fun k _=>(d k).sq.int]
  --> ⊢ LF bx (pw M) (pe M) (eps * (π / 5) ^ 2 * ↑M) ↑u ≤ eps * ∑ i, ∫ (a : Space), (fderiv ℝ (↑u) a) (ee i) ^ 2 ∂bx
  simpa only [LF,bxI,pw,pe,mul_sum,integral_const_mul] using this
lemma stb {up u} (h:(Sy up).IsState u) : BM u := ⟨h.1.continuous.measurable,h.1.continuous.bounded_above_of_compact_support h.2.1⟩
lemma sti {up u} (h:(Sy up).IsState u) : (∀ v:Cf→ℝ,∫ x,u x*v x ∂PM BX=∫ x,u x*v x) ∧ ∫ x,en u x ∂PM BX=∫ x,en u x := by
  have t : tsupport u⊆Set.univ.pi fun _=>BX := closure_minimal (fun x n i _=>BXr (h.2.2.1.2 x n i)) (isCompact_univ_pi fun _=>BXc).isClosed
  --> t : tsupport u ⊆ Set.univ.pi fun x => BX
  rw [PMe]; refine ⟨fun v=>?_,?_⟩ <;> refine setIntegral_eq_integral_of_forall_compl_eq_zero fun x n=>?_
  --> v : Cf → ℝ;  x : Fin 41 → Space;  n : x ∉ Set.univ.pi fun x => BX  ⊢ u x * v x = 0
  all_goals
    have n : x∉tsupport u := fun k=>n (t k)
    simp [en,g2,dd,image_eq_zero_of_notMem_tsupport n,fderiv_of_notMem_tsupport ℝ n]
lemma stn {up u} (h:(Sy up).IsState u) : ∫ x,u x^2 ∂PM BX=1 := by rw [←h.2.2.2]; /-> ⊢ ∫ (x : Fin 41 → Space), u x ^ 2 ∂PM BX = ∫ (x : Fin 41 → Space), u x ^ 2 -/ simp only [sq,(sti h).1]
lemma model (F:Facts) (T:ℝ) : ∃ (n:ℕ) (p:Fin n→Space→ℝ) (e:Fin n→ℝ) (E:ℝ),T≤ E ∧ ON bx p ∧ ∑ k,FD mu (e k-1000)≤ Om ∧ ∀ up u,(Sy up).IsState u → CC-41000+LF (PM BX) (TP p) (fun k=>∑ i,e (k i)) E u≤ (Sy up).energy u := by
  have e0 := F.1.1
  --> e0 : 0 < eps
  set c := eps*(π/5)^2
  have c0 : 0<c := by positivity
  obtain ⟨M,M1,M2⟩ : ∃ M:ℕ,T≤ c*M ∧ (Fintype.card (FI M)+Fintype.card OI)*FD mu (c*M)≤ 0.001 := by
    generalize Fintype.card OI=m
    --> m : ℕ  ⊢ ∃ M, T ≤ c * ↑M ∧ (↑(Fintype.card (FI M)) + ↑m) * FD mu (c * ↑M) ≤ 1e-3
    have t := (tendsto_pow_const_mul_const_pow_of_lt_one 3 (exp_pos (-10*c)).le (exp_lt_one_iff.2 (by linarith))).const_mul ((27+m)*exp (10*mu))
    --> t : Filter.Tendsto (fun x => (27 + ↑m) * rexp (10 * mu) * (↑x ^ 3 * rexp (-10 * c) ^ x)) Filter.atTop (nhds ((27 + ↑m) * rexp (10 * mu) * 0))
    rw [mul_zero] at t
    --> t : Filter.Tendsto (fun x => (27 + ↑m) * rexp (10 * mu) * (↑x ^ 3 * rexp (-10 * c) ^ x)) Filter.atTop (nhds 0)
    obtain ⟨M,a,b,d⟩ := (((tendsto_natCast_atTop_atTop.const_mul_atTop c0).eventually_ge_atTop T).and ((t.eventually_le_const (show (0:ℝ)<0.001 by norm_num)).and (Filter.eventually_ge_atTop 1))).exists
    --> M : ℕ;  a : T ≤ c * ↑M;  b : (27 + ↑m) * rexp (10 * mu) * (↑M ^ 3 * rexp (-10 * c) ^ M) ≤ 1e-3
    --> d : 1 ≤ M
    refine ⟨M,a,le_trans ?_ b⟩
    --> ⊢ (↑(Fintype.card (FI M)) + ↑m) * FD mu (c * ↑M) ≤ (27 + ↑m) * rexp (10 * mu) * (↑M ^ 3 * rexp (-10 * c) ^ M)
    have k : Fintype.card (FI M)+m≤ (27+m)*M^3 := by
      rw [Fintype.card_fun,Fintype.card_coe,Fintype.card_fin]
      --> ⊢ #(Icc (-↑M) ↑M) ^ 3 + m ≤ (27 + m) * M ^ 3
      have := Nat.pow_le_pow_left (show (Icc (-M:ℤ) M).card≤ 3*M by rw [Int.card_Icc]; omega) 3
      --> this : #(Icc (-↑M) ↑M) ^ 3 ≤ (3 * M) ^ 3
      nlinarith [Nat.mul_le_mul_left m (Nat.one_le_pow 3 M d)]
    refine (mul_le_mul (b:=(27+m)*(M:ℝ)^3) (mod_cast k) (FDe _ _) (FD0 _ _) (by positivity)).trans_eq ?_
    --> ⊢ (27 + ↑m) * ↑M ^ 3 * rexp (10 * (mu - c * ↑M)) = (27 + ↑m) * rexp (10 * mu) * (↑M ^ 3 * rexp (-10 * c) ^ M)
    rw [show 10*(mu-c*M)=10*mu+M*(-10*c) by ring,exp_add,exp_nat_mul]; /-> ⊢ (27 + ↑m) * ↑M ^ 3 * (rexp (10 * mu) * rexp (-10 * c) ^ M) = … -/ ring
  have o := obON F BXr
  --> o : ON (volume.restrict BX) ob
  obtain ⟨n,p,e,hp,he,S,H⟩ := spec (pwON M) o (pe M) la (E:=c*M) (by positivity) (fun _=>by unfold pe; positivity) (fun j=>(lab F _ _ _).2) (FDc mu) (FDa mu) (FD0 mu)
  --> n : ℕ;  p : Fin n → Space → ℝ;  e : Fin n → ℝ;  hp : ON bx p;  he : ∀ (k : Fin n), 0 ≤ e k
  --> S : ∑ k, FD mu (e k - 1000) ≤ (↑(Fintype.card (FI M)) + ↑(Fintype.card OI)) * FD mu (c * ↑M) + ∑ i, FD mu (pe M i) + ∑ j, FD mu (-la j)
  --> H : ∀ (u : Space → ℝ), BM u → LF bx p e (c * ↑M + 1000) u = LF bx (pw M) (pe M) (c * ↑M) u + 1000 * ∫ (x : Space), u x ^ 2 ∂bx - ∑ j, la j * (∫ (x : Space), ob j x * u x ∂bx) ^ 2
  refine ⟨n,p,e,c*M+1000,by linarith,hp,?_,fun up u h=>?_⟩
  --> ⊢ ∑ k, FD mu (e k - 1000) ≤ Om
  · have A := las (fun x=>FD mu (-x)) fun _ _ _=>FD0 _ _
    --> A : ∑ j, FD mu (-la j) ≤ ∑ a ∈ range 2, ∑ l ∈ range 3, ∑ k ∈ range 4, (2 * ↑l + 1) * FD mu (-lam a l k)
    conv_rhs at A => simp only [FD,sub_neg_eq_add]
    --> A : ∑ j, FD mu (-la j) ≤ ∑ x ∈ range 2, ∑ x_1 ∈ range 3, ∑ x_2 ∈ range 4, (2 * ↑x_1 + 1) * log (1 + rexp (10 * (mu + lam x x_1 x_2)))
    have B : ∑ i,FD mu (pe M i)≤ exp (10*mu)*zf := by
      have q i : exp (10*(mu-pe M i))=exp (10*mu)*∏ k:Fin 3,exp (-(10*eps*(π/LL k)^2)*((i k).1:ℝ)^2) := by
        rw [←exp_sum,←exp_add]; congr 1; simp only [pe,Fin.sum_univ_three]; /-> ⊢ 10 * (mu - (eps * (π / LL ↑0) ^ 2 * ↑↑(i 0) ^ 2 + eps * (π / LL ↑1) ^ 2 * ↑↑(i 1) ^ 2 + eps * (π / LL ↑2) ^ 2 * ↑↑(i 2) ^ 2)) = 10 * mu + (-(10 * eps * (π / LL ↑0) ^ 2) * ↑↑(i 0) ^ 2 + -(10 * eps * (π / LL ↑1) ^ 2) * ↑↑(i 1) ^ 2 + -(10 * eps * (π / LL ↑2) ^ 2) * ↑↑(i 2) ^ 2) -/ ring
      refine (sum_le_sum fun i _=>(FDe _ _).trans_eq (q i)).trans ?_
      --> ⊢ ∑ i, rexp (10 * mu) * ∏ k, rexp (-(10 * eps * (π / LL ↑k) ^ 2) * ↑↑(i k) ^ 2) ≤ rexp (10 * mu) * zf
      rw [←mul_sum,←Fintype.prod_sum fun (k:Fin 3) (i:Icc (-M:ℤ) M)=>exp (-(10*eps*(π/LL k)^2)*(i.1:ℝ)^2),zf,prod_range]
      --> ⊢ rexp (10 * mu) * ∏ i, ∑ j, rexp (-(10 * eps * (π / LL ↑i) ^ 2) * ↑↑j ^ 2) ≤ rexp (10 * mu) * ∏ i, (1 + √(π / (10 * eps * (π / LL ↑i) ^ 2)))
      refine mul_le_mul_of_nonneg_left (prod_le_prod (by intros; positivity) fun k _=>?_) (exp_pos _).le
      --> k : Fin 3;  x✝ : k ∈ univ
      --> ⊢ ∑ j, rexp (-(10 * eps * (π / LL ↑k) ^ 2) * ↑↑j ^ 2) ≤ 1 + √(π / (10 * eps * (π / LL ↑k) ^ 2))
      have := L0 k
      --> this : 0 < LL ↑k
      have := gsum (a:=10*eps*(π/LL k)^2) (by positivity) M
      --> this : ∑ k_1 ∈ Icc (-↑M) ↑M, rexp (-(10 * eps * (π / LL ↑k) ^ 2) * ↑k_1 ^ 2) ≤ 1 + √(π / (10 * eps * (π / LL ↑k) ^ 2))
      rwa [←sum_coe_sort] at this
    rw [Om]; /-> ⊢ ∑ k, FD mu (e k - 1000) ≤ rexp (10 * mu) * zf + ∑ a ∈ range 2, ∑ l ∈ range 3, ∑ k ∈ range 4, (2 * ↑l + 1) * log (1 + rexp (10 * (mu + lam a l k))) + 1e-3 -/ linarith
  --> up : ℕ;  u : (Fin 41 → Space) → ℝ;  h : (Sy up).IsState u
  --> ⊢ CC - 41000 + LF (PM BX) (TP p) (fun k => ∑ i, e (k i)) (c * ↑M + 1000) u ≤ (Sy up).energy u
  have b := stb h
  --> b : BM u
  have d := g2b h.1 h.2.1
  --> d : ∀ (i : Fin 41) (k : Fin 3), BM (dd u i k)
  have gb i : BM (g2 u i) := BM.sum _ fun k=>(d i k).sq
  have pb j i := Pjb (μ:=bx) (o.b j) b i
  --> pb : ∀ (j : OI) (i : Fin 41), BM (Pj bx (ob j) u i)
  let G i x := eps*g2 u i x+1000*u x^2-∑ j,la j*Pj bx (ob j) u i x^2
  have GI {X:Type} [MeasurableSpace X] (m:Measure X) [IsFiniteMeasure m] (t:X→Cf) (k:Measurable t) i : ∫ x,G i (t x) ∂m=eps*∫ x,g2 u i (t x) ∂m+1000*∫ x,u (t x)^2 ∂m-∑ j,la j*∫ x,Pj bx (ob j) u i (t x)^2 ∂m :=
    (((((HI.mk (((gb i).cp k).int (μ:=m)) rfl).mul eps).add ((HI.mk (b.cp k).sq.int rfl).mul 1000)).add ((HI.sum univ fun j=>(HI.mk ((pb j i).cp k).sq.int rfl).mul (la j)).mul (-1))).cg (fun x=>by simp only [G]; ring) (by ring)).e
  have t : LF (PM BX) (TP p) (fun k=>∑ i,e (k i)) (c*M+1000) u≤ ∑ i,∫ x,G i x ∂PM BX := by
    refine tensN (by positivity) 41 (fun _=>bx) (fun _=>p) (fun _=>hp) (fun _=>e) (fun _=>he) u b G (fun i=>(((BM.const _).mul (gb i)).add ((BM.const _).mul b.sq)).sub (BM.sum _ fun j=>(BM.const _).mul (pb j i).sq)) fun i x=>?_
    --> i : Fin 41;  x : Fin 41 → Space
    --> ⊢ (LF bx p e (c * ↑M + 1000) fun y => u (update x i y)) ≤ ∫ (y : Space), G i (update x i y) ∂bx
    have m := measurable_update x (a:=i)
    --> m : Measurable (update x i)
    have q j := Pj2 (μ:=bx) (u:=u) ((o.o j j).trans (if_pos rfl)) i x
    --> q : ∀ (j : OI), ∫ (y : Space), Pj bx (ob j) u i (update x i y) ^ 2 ∂bx = (∫ (y : Space), ob j y * u (update x i y) ∂bx) ^ 2
    rw [GI bx _ m,H _ (b.cp m)]; simp only [q,g2,ddu h.1,sub_le_sub_iff_right,add_le_add_iff_right]
    --> ⊢ (LF bx (pw M) (pe M) (c * ↑M) fun y => u (update x i y)) ≤ eps * ∫ (x_1 : Space), ∑ x_2, (fderiv ℝ (fun y => u (update x i y)) x_1) (ee x_2) ^ 2 ∂bx
    exact kin3 F M ⟨fun y=>u (update x i y),h.1.comp (contDiff_update _ x i)⟩ (b.cp m) (fun k=>by simpa only [ddu h.1] using (d i k).cp m) fun y n=>by simpa using h.2.2.1.2 _ n i
  have A := many F BXr BXc h.1 b
  --> A : CC * ∫ (x : Fin 41 → Space), u x ^ 2 ∂PM BX + ∑ i, (eps * ∫ (x : Fin 41 → Space), g2 u i x ∂PM BX - ∑ j, la j * ∫ (x : Fin 41 → Space), Pj (volume.restrict BX) (ob j) u i x ^ 2 ∂PM BX) ≤ ∫ (x : Fin 41 → Space), en u x ∂PM BX
  rw [(sti h).2,stn h,sum_sub_distrib] at A
  --> A : CC * 1 + (∑ x, eps * ∫ (x_1 : Fin 41 → Space), g2 u x x_1 ∂PM BX - ∑ x, ∑ j, la j * ∫ (x_1 : Fin 41 → Space), Pj (volume.restrict BX) (ob j) u x x_1 ^ 2 ∂PM BX) ≤ ∫ (x : Fin 41 → Space), en u x
  simp only [GI (PM BX) (fun x=>x) measurable_id,stn h,sum_sub_distrib,sum_add_distrib,sum_const,card_univ,Fintype.card_fin,nsmul_eq_mul,Nat.cast_ofNat] at t
  --> t : … ≤ ∑ x, eps * ∫ (x_1 : Fin 41 → Space), g2 u x x_1 ∂PM BX + 41 * (1000 * 1) - ∑ x, ∑ j, la j * ∫ (x_1 : Fin 41 → Space), Pj bx (ob j) u x x_1 ^ 2 ∂PM BX
  rw [ene]; /-> ⊢ CC - 41000 + LF (PM BX) (TP p) (fun k => ∑ i, e (k i)) (c * ↑M + 1000) u ≤ ∫ (x : Fin 41 → Space), en u x -/ linarith
lemma gibbs {N up M n:ℕ} {p:Fin M→Space→ℝ} (hp:ON bx p) {u:Fin n→(Fin N→Space)→ℝ} (hu:ON (.pi fun _=>bx) u) (P:∀ a,Pauli up (u a)) (e:Fin M→ℝ) (E:ℝ) :
    ∑ a,exp (-10*LF (.pi fun _=>bx) (TP p) (fun k=>∑ i,e (k i)) E (u a))≤ n*exp (-10*E)+exp (-10*N*(mu+1000)+2*∑ k,FD mu (e k-1000)) := by
  have o : ON (.pi fun _:Fin N=>bx) (TP p) := ONpi fun _=>hp
  --> o : ON (Measure.pi fun x => bx) (TP p)
  let w k a := (∫ x,TP p k x*u a x ∂.pi fun _=>bx)^2
  have J a : exp (-10*LF (.pi fun _=>bx) (TP p) (fun k=>∑ i,e (k i)) E (u a))≤ exp (-10*E)+∑ k,w k a*exp (-10*∑ i,e (k i)) := by
    have n : ∫ x,u a x^2 ∂.pi (fun _=>bx)=1 := by simp [sq,hu.o]
    --> u : Fin n✝ → (Fin N → Space) → ℝ;  P : ∀ (a : Fin n✝), Pauli up (u a)
    --> w : (Fin N → Fin M) → Fin n✝ → ℝ;  a : Fin n✝
    --> n : (∫ (x : Fin N → Space), u a x ^ 2 ∂Measure.pi fun x => bx) = 1
    rw [LF,n,mul_one]
    --> ⊢ rexp (-10 * (E + ∑ i, (∑ i_1, e (i i_1) - E) * (∫ (x : Fin N → Space), TP p i x * u a x ∂Measure.pi fun x => bx) ^ 2)) ≤ …
    refine (jens (F:=fun x=>exp (-10*x)) (convexOn_exp.comp_linearMap (LinearMap.mulLeft ℝ (-10))) (w · a) _ E (fun _=>sq_nonneg _) ((o.bes (hu.b a)).trans n.le)).trans (add_le_add ?_ le_rfl)
    --> ⊢ (1 - ∑ i, w i a) * rexp (-10 * E) ≤ rexp (-10 * E)
    exact mul_le_of_le_one_left (exp_pos _).le (sub_le_self _ (sum_nonneg fun _ _=>sq_nonneg _))
  --> J : ∀ (a : Fin n), rexp (-10 * LF (Measure.pi fun x => bx) (TP p) (fun k => ∑ i, e (k i)) E (u a)) ≤ rexp (-10 * E) + ∑ k, w k a * rexp (-10 * ∑ i, e (k i))
  refine (sum_le_sum fun a _=>J a).trans ?_
  --> ⊢ ∑ i, (rexp (-10 * E) + ∑ k, w k i * rexp (-10 * ∑ i, e (k i))) ≤ …
  rw [sum_add_distrib,sum_comm]; apply add_le_add (by simp)
  --> ⊢ ∑ y, ∑ x, w y x * rexp (-10 * ∑ i, e (y i)) ≤ rexp (-10 * ↑N * (mu + 1000) + 2 * ∑ k, FD mu (e k - 1000))
  have C := mul_le_mul_of_nonneg_left (count hp hu P (fun k=>exp (10*(mu-(e k-1000)))) fun _=>(exp_pos _).le) (exp_pos (-10*N*(mu+1000))).le
  --> C : rexp (-10 * ↑N * (mu + 1000)) * ∑ k, (∑ a, (∫ (x : Fin N → Space), TP p k x * u a x ∂Measure.pi fun x => bx) ^ 2) * ∏ i, rexp (10 * (mu - (e (k i) - 1000))) ≤ rexp (-10 * ↑N * (mu + 1000)) * (∏ k, (1 + rexp (10 * (mu - (e k - 1000))))) ^ 2
  refine le_trans (le_of_eq ?_) (C.trans_eq ?_)
  --> ⊢ … = rexp (-10 * ↑N * (mu + 1000)) * ∑ k, (∑ a, (∫ (x : Fin N → Space), TP p k x * u a x ∂Measure.pi fun x => bx) ^ 2) * ∏ i, rexp (10 * (mu - (e (k i) - 1000)))
  · rw [mul_sum]; refine sum_congr rfl fun k _=>?_
    --> k : Fin N → Fin M;  x✝ : k ∈ univ
    --> ⊢ ∑ x, w k x * rexp (-10 * ∑ i, e (k i)) = rexp (-10 * ↑N * (mu + 1000)) * (… * …)
    rw [←sum_mul,mul_left_comm,←exp_sum,←exp_add]; congr 2; simp [←mul_sum]; /-> ⊢ -(10 * ∑ i, e (k i)) = -(10 * ↑N * (mu + 1000)) + 10 * (↑N * mu - (∑ i, e (k i) - ↑N * 1000)) -/ ring
  --> ⊢ rexp (-10 * ↑N * (mu + 1000)) * (∏ k, (1 + rexp (10 * (mu - (e k - 1000))))) ^ 2 = …
  · rw [exp_add,two_mul,exp_add,exp_sum,←sq]; congr 2
    --> ⊢ ∏ k, (1 + rexp (10 * (mu - (e k - 1000)))) = ∏ x, rexp (FD mu (e x - 1000))
    exact prod_congr rfl fun k _=>(exp_log (by positivity)).symm
def ZS (up) := {Z|∃ (n:ℕ) (u:Fin n→Cf→ℝ),(∀ a,(Sy up).IsState (u a)) ∧ (∀ a b,a≠b → ∫ x,u a x*u b x=0) ∧ Z=∑ a,exp (-(Sy up).energy (u a)/0.1)}
lemma Zle (F:Facts) (up) : ∀ Z∈ZS up,Z≤ exp (-10*CC-410*mu+2*Om) := by
  rintro _ ⟨n,u,h,o,rfl⟩
  --> n : ℕ;  u : Fin n → Cf → ℝ;  h : ∀ (a : Fin n), (Sy up).IsState (u a)
  --> o : ∀ (a b : Fin n), a ≠ b → ∫ (x : Cf), u a x * u b x = 0
  --> ⊢ ∑ a, rexp (-(Sy up).energy (u a) / 0.1) ≤ rexp (-10 * CC - 410 * mu + 2 * Om)
  have O : ON (PM BX) u := ⟨fun a=>stb (h a),fun a b=>by
    --> a b : Fin n  ⊢ ∫ (x : Fin 41 → Space), u a x * u b x ∂PM BX = if a = b then 1 else 0
    split_ifs with e
    --> e : a = b  ⊢ ∫ (x : Fin 41 → Space), u a x * u b x ∂PM BX = 1
    · simpa only [e,sq] using stn (h b)
    --> e : ¬a = b  ⊢ ∫ (x : Fin 41 → Space), u a x * u b x ∂PM BX = 0
    · rw [(sti (h a)).1,o a b e]⟩
  have t := (((tendsto_exp_atBot.comp (Filter.tendsto_id.const_mul_atTop_of_neg (show (-10:ℝ)<0 by norm_num))).const_mul (n:ℝ)).const_mul (exp (-10*(CC-41000))))
  --> t : Filter.Tendsto (fun x => rexp (-10 * (CC - 41000)) * (↑n * (rexp ∘ fun x => -10 * id x) x)) Filter.atTop (nhds (rexp (-10 * (CC - 41000)) * (↑n * 0)))
  simp only [mul_zero] at t
  --> t : Filter.Tendsto … Filter.atTop (nhds 0)
  refine le_of_forall_pos_le_add fun d hd=>?_
  --> d : ℝ;  hd : 0 < d
  --> ⊢ ∑ a, rexp (-(Sy up).energy (u a) / 0.1) ≤ rexp (-10 * CC - 410 * mu + 2 * Om) + d
  obtain ⟨T,t⟩ := Filter.eventually_atTop.1 (t.eventually_le_const hd)
  --> T : ℝ;  t : ∀ (b : ℝ), T ≤ b → rexp (-10 * (CC - 41000)) * (↑n * (rexp ∘ fun x => -10 * id x) b) ≤ d
  obtain ⟨M,p,e,E,l,hp,S,H⟩ := model F T
  --> M : ℕ;  p : Fin M → Space → ℝ;  e : Fin M → ℝ;  E : ℝ;  l : T ≤ E;  hp : ON bx p
  --> S : ∑ k, FD mu (e k - 1000) ≤ Om
  --> H : ∀ (up : ℕ) (u : (Fin 41 → Space) → ℝ), (Sy up).IsState u → CC - 41000 + LF (PM BX) (TP p) (fun k => ∑ i, e (k i)) E u ≤ (Sy up).energy u
  refine le_trans ?_ ((mul_le_mul_of_nonneg_left (gibbs hp O (fun a=>(h a).2.2.1.1) e E) (exp_pos (-10*(CC-41000))).le).trans ?_)
  --> ⊢ … ≤ rexp (-10 * (CC - 41000)) * ∑ a, rexp (-10 * LF (Measure.pi fun x => bx) (TP p) (fun k => ∑ i, e (k i)) E (u a))
  · rw [mul_sum]; refine sum_le_sum fun a _=>?_
    --> a : Fin n;  x✝ : a ∈ univ  ⊢ rexp (-(Sy up).energy (u a) / 0.1) ≤ rexp (-10 * (CC - 41000)) * …
    rw [←exp_add,exp_le_exp,div_le_iff₀ (by norm_num)]; /-> ⊢ -(Sy up).energy (u a) ≤ (-10 * (CC - 41000) + -10 * …) * 0.1 -/ linarith [H up _ (h a)]
  --> ⊢ rexp (-10 * (CC - 41000)) * (↑n * rexp (-10 * E) + rexp (-10 * ↑41 * (mu + 1000) + 2 * ∑ k, FD mu (e k - 1000))) ≤ …
  · rw [mul_add,add_comm _ d]; refine add_le_add (t E l) ?_
    --> ⊢ rexp (-10 * (CC - 41000)) * … ≤ rexp (-10 * CC - 410 * mu + 2 * Om)
    rw [←exp_add,exp_le_exp]; push_cast; /-> ⊢ -10 * (CC - 41000) + (-10 * 41 * (mu + 1000) + 2 * ∑ k, FD mu (e k - 1000)) ≤ -10 * CC - 410 * mu + 2 * Om -/ linarith

end
section

abbrev Pr := Fin 114
def gA (p:ℕ) : Space := WithLp.toLp 2 fun k:Fin 3=>ga p k
def gp (p:Pr) := NG (gs p) (gA p)
def gP (p q:ℕ) : Space := WithLp.toLp 2 fun k:Fin 3=>PP p q k
def lc (g:Pr→Space→ℝ) (a:Fin 41) (x:Space) := ∑ p:Pr,co (a.1%21) p*g p x
def cw (a b:Fin 41) (z:Pr×Pr) := co (a.1%21) z.1*co (b.1%21) z.2
lemma lcm2 (g a b x) : lc g a x*lc g b x=∑ z,cw a b z*(g z.1 x*g z.2 x) := by
  rw [lc,lc,sum_mul_sum,Fintype.sum_prod_type]; /-> ⊢ ∑ i, ∑ j, co (↑a % 21) ↑i * g i x * (co (↑b % 21) ↑j * g j x) = ∑ x_1, ∑ y, cw a b (x_1, y) * (g (x_1, y).1 x * g (x_1, y).2 x) -/ exact sum_congr rfl fun _ _=>sum_congr rfl fun _ _=>mul_mul_mul_comm _ _ _ _
lemma lcI {g:Pr→Space→ℝ} {w:Space→ℝ} {v:ℕ→ℕ→ℝ} (h:∀ p q:Pr,HI volume (fun x=>g p x*g q x*w x) (v p q)) (a b) : HI volume (fun x=>lc g a x*lc g b x*w x) (∑ z,cw a b z*v z.1 z.2) :=
  (HI.sum univ fun z:Pr×Pr=>(h z.1 z.2).mul (cw a b z)).cg (fun x=>by rw [lcm2,sum_mul]; simp only [mul_assoc]) rfl
lemma DDe (z:Pr×Pr) : ∑ a,cw a a z=DD z.1 z.2 := by
  rw [DD,Da,Db,←sum_add_distrib,sum_range]; /-> ⊢ ∑ a, cw a a z = ∑ i, ((if ↑i < 21 then co (↑i % 21) ↑z.1 * co (↑i % 21) ↑z.2 else 0) + if ↑i < 21 then 0 else co (↑i % 21) ↑z.1 * co (↑i % 21) ↑z.2) -/ exact sum_congr rfl fun a _=>by split_ifs <;> simp [cw]
lemma trD (v:ℕ→ℕ→ℝ) : ∑ a,∑ z,cw a a z*v z.1 z.2=∑ p∈range 114,∑ q∈range 114,DD p q*v p q := by
  rw [sum_comm]; /-> ⊢ ∑ y, ∑ x, cw x x y * v ↑y.1 ↑y.2 = ∑ p ∈ range 114, ∑ q ∈ range 114, DD p q * v p q -/ simp only [←sum_mul,DDe,Fintype.sum_prod_type,sum_range]
lemma gs0 (F:Facts) (p:Pr) : 0<gs p := F.2.2.2.2.2.2.2.2.2.2.1 p p.2
lemma us0 (F:Facts) (p q:Pr) : 0<us p q := by have:=gs0 F p; have:=gs0 F q; unfold us; /-> this✝ : 0 < gs ↑p;  this : 0 < gs ↑q  ⊢ 0 < gs ↑p * gs ↑q / (gs ↑p + gs ↑q) -/ positivity
lemma gpm (F:Facts) (p q x) : gp p x*gp q x=SS p q*NG (us p q) (gP p q) x := by
  rw [gp,gp,NGm (gs0 F p) (gs0 F q),us]; congr 1
  --> ⊢ NG (gs ↑p + gs ↑q) (gA ↑p) (gA ↑q) = SS ↑p ↑q
  · simp [NG,SS,nsq,d2,gA,sum_range_succ]
  --> ⊢ NG (gs ↑p * gs ↑q / (gs ↑p + gs ↑q)) (mid (gs ↑p) (gs ↑q) (gA ↑p) (gA ↑q)) x = NG (gs ↑p * gs ↑q / (gs ↑p + gs ↑q)) (gP ↑p ↑q) x
  · congr 1; ext k; simp [mid,gP,PP,gA]; /-> k : Fin 3  ⊢ (gs ↑p + gs ↑q)⁻¹ * (gs ↑q * ga ↑p ↑k) + (gs ↑p + gs ↑q)⁻¹ * (gs ↑p * ga ↑q ↑k) = (gs ↑q * ga ↑p ↑k + gs ↑p * ga ↑q ↑k) / (gs ↑p + gs ↑q) -/ ring
lemma lco (F:Facts) (a b) : HI volume (fun x=>lc gp a x*lc gp b x) (if a.1%21=b.1%21 then 1 else 0) := by
  refine (lcI (g:=gp) (w:=fun _=>1) (v:=SS) (fun p q=>((NGh (us0 F p q) (gP p q)).mul (SS p q)).cg (by simp [gpm F]) (by simp)) a b).cg (by simp) ?_
  --> ⊢ (if ↑a % 21 = ↑b % 21 then 1 else 0) = ∑ z, cw a b z * SS ↑z.1 ↑z.2
  have sy p q : SS p q=SS q p := by simp only [SS,d2,add_comm (gs p),sub_sq_comm (ga p _)]
  have := gram 21 (fun u v=>∑ p∈range 114,∑ q∈range 114,u p*v q*SS p q) (fun u v=>by rw [sum_comm]; exact sum_congr rfl fun p _=>sum_congr rfl fun q _=>by rw [sy]; ring) (fun u v w c=>by simp only [sub_mul,sum_sub_distrib,mul_sum,mul_assoc]) cs
    (fun t k=>by ext i; rw [cs]; simp only [Nat.add_one_ne_zero,if_false,dite_false,Nat.add_sub_cancel]; split_ifs <;> rfl) F.2.2.2.2.2.2.2.2.2.2.2.1 (a.1%21) (b.1%21) (by omega) (by omega)
  --> this : (∑ p ∈ range 114, ∑ q ∈ range 114, cs (↑a % 21) (↑a % 21) p * cs (↑b % 21) (↑b % 21) q * SS p q) / (√(∑ p ∈ range 114, ∑ q ∈ range 114, cs (↑a % 21) (↑a % 21) p * cs (↑a % 21) (↑a % 21) q * SS p q) * √(∑ p ∈ range 114, ∑ q ∈ range 114, cs (↑b % 21) (↑b % 21) p * cs (↑b % 21) (↑b % 21) q * SS p q)) = if ↑a % 21 = ↑b % 21 then 1 else 0
  rw [←this,←cn,←cn]; simp only [sum_div,sum_range,Fintype.sum_prod_type,cw,co]
  --> ⊢ ∑ x, ∑ i, cs (↑a % 21) (↑a % 21) ↑x * cs (↑b % 21) (↑b % 21) ↑i * SS ↑x ↑i / (√(cn (↑a % 21)) * √(cn (↑b % 21))) = ∑ x, ∑ x_1, cs (↑a % 21) (↑a % 21) ↑x / √(cn (↑a % 21)) * (cs (↑b % 21) (↑b % 21) ↑x_1 / √(cn (↑b % 21))) * SS ↑x ↑x_1
  exact sum_congr rfl fun p _=>sum_congr rfl fun q _=>by ring
lemma lcs (a) : ContDiff ℝ (⊤:ℕ∞) (lc gp a) := by unfold lc gp; /-> ⊢ ContDiff ℝ ↑⊤ fun x => ∑ p, co (↑a % 21) ↑p * NG (gs ↑p) (gA ↑p) x -/ fun_prop
lemma dline {X:Type} [NormedAddCommGroup X] [NormedSpace ℝ X] {f:X→ℝ} (h:ContDiff ℝ (⊤:ℕ∞) f) (x v) : HasDerivAt (fun t:ℝ=>f (x+t•v)) (fderiv ℝ f x v) 0 := (h.differentiable (by simp) x).hasFDerivAt.hasLineDerivAt v
lemma NGde (s a x k) : fderiv ℝ (NG s a) x (ee k)= -2/s*(x k-a k)*NG s a x := by
  have e (t:ℝ) : ‖a-(x+t•ee k)‖^2=‖a-x‖^2+t*(t+2*(x k-a k)) := by fin_cases k <;> simp [nsq,ee] <;> ring
  have d := dline (NGd s a) x (ee k)
  --> d : HasDerivAt (fun t => NG s a (x + t • ee k)) ((fderiv ℝ (NG s a) x) (ee k)) 0
  simp only [NG,e] at d
  --> d : HasDerivAt (fun t => rexp (-(‖a - x‖ ^ 2 + t * (t + 2 * (x.ofLp k - a.ofLp k))) / s) / √(π * s) ^ 3) ((fderiv ℝ (NG s a) x) (ee k)) 0
  have X := hasDerivAt_id' (0:ℝ)
  --> X : HasDerivAt (fun x => x) 1 0
  rw [d.unique ((((X.mul (X.add_const _)).const_add _).neg.div_const s).exp.div_const _)]; simp [NG]; /-> ⊢ rexp (-‖a - x‖ ^ 2 / s) * (-(2 * (x.ofLp k - a.ofLp k)) / s) / √(π * s) ^ 3 = -2 / s * (x.ofLp k - a.ofLp k) * (rexp (-‖a - x‖ ^ 2 / s) / √(π * s) ^ 3) -/ ring
def gd (k:Fin 3) (p:Pr) (x:Space) := -2/gs p*(x k-ga p k)*gp p x
lemma lcd (a x k) : fderiv ℝ (lc gp a) x (ee k)=lc (gd k) a x :=
  (dline (lcs a) x (ee k)).unique (HasDerivAt.fun_sum fun (p:Pr) _=>((dline (NGd (gs p) (gA p)) x (ee k)).congr_deriv (NGde _ _ _ _)).const_mul _)
def ex (k:Fin 3) (t:ℝ) (y:Space) := exp (t*y k-kk*LL k)
def SW (x:Cf) := ∑ k,∑ i,(ex k kk (x i)+ex k (-kk) (x i))
lemma FQe {s:ℝ} (h:0<s) (r) : FQ s r=FF s r := by
  unfold FQ; split_ifs with k
  swap; /-> k : ¬123e-14 < r  ⊢ FF s r = FF s r -/ rfl
  --> k : 123e-14 < r  ⊢ erf (√r * (1 / √s)) / √r = FF s r
  have p : 0<r := by linarith
  have e (r:ℝ) : r*FF s (r^2)=2/√π*∫ t in 0..r*(1/√s),exp (-t^2) := by
    rw [FFe h,mul_left_comm]; congr 1
    --> ⊢ r * ∫ (t : ℝ) in 0..1 / √s, rexp (-r ^ 2 * t ^ 2) = ∫ (t : ℝ) in 0..r * (1 / √s), rexp (-t ^ 2)
    simpa only [mul_zero,←mul_pow,neg_mul,smul_eq_mul] using intervalIntegral.smul_integral_comp_mul_left (a:=0) (b:=1/√s) (fun t=>exp (-t^2)) r
  have e := e √r
  rw [sq_sqrt p.le] at e
  rw [div_eq_iff (by positivity),mul_comm (FF s r),e]; rfl
lemma symS (f:ℕ→ℕ→ℝ) (n) : ∑ p∈range n,∑ q∈range n,f p q=∑ p∈range n,∑ q∈range (p+1),Numerics.wt p q*(f p q+f q p) := by
  induction n with
  --> ⊢ ∑ p ∈ range 0, ∑ q ∈ range 0, f p q = ∑ p ∈ range 0, ∑ q ∈ range (p + 1), wt p q * (f p q + f q p)
  | zero => simp
  | succ n ih =>
    --> ih : ∑ p ∈ range n, ∑ q ∈ range n, f p q = ∑ p ∈ range n, ∑ q ∈ range (p + 1), wt p q * (f p q + f q p)
    --> ⊢ ∑ p ∈ range (n + 1), ∑ q ∈ range (n + 1), f p q = ∑ p ∈ range (n + 1), …
    have e : ∑ q∈range n,Numerics.wt n q*(f n q+f q n)=∑ q∈range n,(f n q+f q n) := sum_congr rfl fun q h=>by simp [Numerics.wt,(mem_range.1 h).ne]
    conv_rhs => rw [sum_range_succ,←ih,sum_range_succ,e]
    --> ⊢ … = ∑ p ∈ range n, ∑ q ∈ range n, f p q + (∑ q ∈ range n, (f n q + f q n) + wt n n * (f n n + f n n))
    simp only [sum_range_succ,sum_add_distrib,Numerics.wt,if_true]; /-> ⊢ ∑ x ∈ range n, ∑ q ∈ range n, f x q + ∑ q ∈ range n, f n q + (∑ x ∈ range n, f x n + f n n) = ∑ x ∈ range n, ∑ q ∈ range n, f x q + (∑ q ∈ range n, f n q + ∑ x ∈ range n, f x n + 0.5 * (f n n + f n n)) -/ ring
lemma EEe (F:Facts) : EE=∑ p∈range 114,∑ q∈range 114,∑ r∈range 114,∑ s∈range 114,W0 p q r s*eri p q r s := by
  have a p q : SS p q=SS q p := by simp only [SS,d2,add_comm (gs p),sub_sq_comm (ga p _)]
  have b p q : us p q=us q p := by unfold us; /-> ⊢ gs p * gs q / (gs p + gs q) = gs q * gs p / (gs q + gs p) -/ ring
  have c p q k : PP p q k=PP q p k := by unfold PP; /-> ⊢ (gs q * ga p k + gs p * ga q k) / (gs p + gs q) = (gs p * ga q k + gs q * ga p k) / (gs q + gs p) -/ ring
  rw [symS,EE]; refine sum_congr rfl fun p hp=>sum_congr rfl fun q hq=>congrArg _ ?_
  --> p : ℕ;  hp : p ∈ range 114;  q : ℕ;  hq : q ∈ range (p + 1)
  --> ⊢ ∑ r ∈ range 114, ∑ s ∈ range (r + 1), wt r s * ((W0 p q r s + W0 q p r s + W0 p q s r + W0 q p s r) * erq p q r s) = … + ∑ r ∈ range 114, ∑ s ∈ range 114, W0 q p r s * eri q p r s
  simp only [←sum_add_distrib]
  --> ⊢ … = ∑ x ∈ range 114, ∑ x_1 ∈ range 114, (W0 p q x x_1 * eri p q x x_1 + W0 q p x x_1 * eri q p x x_1)
  rw [symS]; refine sum_congr rfl fun r hr=>sum_congr rfl fun s hs=>congrArg _ ?_
  --> r : ℕ;  hr : r ∈ range 114;  s : ℕ;  hs : s ∈ range (r + 1)
  --> ⊢ … * erq p q r s = W0 p q r s * eri p q r s + W0 q p r s * eri q p r s + (W0 p q s r * eri p q s r + W0 q p s r * eri q p s r)
  rw [mem_range] at hp hq hr hs
  --> hp : p < 114;  hq : q < p + 1;  hr : r < 114;  hs : s < r + 1
  have h : 0<us p q+us r s := add_pos (us0 F ⟨p,hp⟩ ⟨q,by omega⟩) (us0 F ⟨r,hr⟩ ⟨s,by omega⟩)
  simp only [erq,eri,FQe h,a q p,a s r,b q p,b s r,c q p,c s r]; ring

lemma trial (F:Facts) : ∃ (u:Cf→ℝ) (n:ℝ),0<n ∧ ContDiff ℝ (⊤:ℕ∞) u ∧ BM u ∧ Pauli 21 u ∧ HI volume (fun x=>u x^2) n ∧ HI volume (en u) (n*EH) ∧ HI volume (fun x=>u x^2*SW x) (n*EW) := by
  have o (a b:Fin 41) : ∃ v,HI volume (fun x=>lc gp a x*lc gp b x) v ∧ ((a.1<21 ↔ b.1<21) → v=if a=b then 1 else 0) := ⟨_,lco F a b,fun h=>if_congr (by omega) rfl rfl⟩
  have A {g:Pr→Space→ℝ} (w:Space→ℝ) (v:ℕ→ℕ→ℝ) (h:∀ p q:Pr,HI volume (fun x=>g p x*g q x*w x) (v p q)) := Sone 21 o (lc g) w _ (lcI h)
  --> A : ∀ {g : Pr → Space → ℝ} (w : Space → ℝ) (v : ℕ → ℕ → ℝ), (∀ (p q : Pr), HI volume (fun x => g p x * g q x * w x) (v ↑p ↑q)) → HI volume (fun x => ∑ i, Sl 21 (fun k => if k = i then lc g else lc gp) x ^ 2 * w (x i)) ((∑ s, cf 21 s ^ 2) * ∑ a, ∑ z, cw a a z * v ↑z.1 ↑z.2)
  simp only [trD] at A
  --> A : ∀ {g : Pr → Space → ℝ} (w : Space → ℝ) (v : ℕ → ℕ → ℝ), … → HI volume … ((∑ s, cf 21 s ^ 2) * ∑ p ∈ range 114, ∑ q ∈ range 114, DD p q * v p q)
  have T (k:Fin 3) := A (g:=gd k) (fun _=>1) (tk k) fun p q=>((NGq (us0 F p q) (gP p q) k (ga p k) (ga q k)).mul (SS p q*(4/(gs p*gs q)))).cg (fun x=>by unfold gd; linear_combination (4/(gs p*gs q)*(x k-ga p k)*(x k-ga q k))*gpm F p q x) rfl
  --> T : ∀ (k : Fin 3), HI volume (fun x => ∑ i, Sl 21 (fun k_1 => if k_1 = i then lc (gd k) else lc gp) x ^ 2 * 1) ((∑ s, cf 21 s ^ 2) * ∑ p ∈ range 114, ∑ q ∈ range 114, DD p q * tk (↑k) p q)
  have d := Sld 21 lcs
  --> d : ∀ (i : Fin 41) (k : Fin 3) (x : Fin 41 → Space), dd (Sl 21 fun x => lc gp) i k x = Sl 21 (fun j => if j = i then fun a y => (fderiv ℝ (lc gp a) y) (ee k) else lc gp) x
  simp only [lcd] at d
  --> d : ∀ (i : Fin 41) (k : Fin 3) (x : Fin 41 → Space), dd (Sl 21 fun x => lc gp) i k x = Sl 21 (fun j => if j = i then fun a y => lc (gd k) a y else lc gp) x
  simp only [←d,mul_one] at T
  --> T : ∀ (k : Fin 3), HI volume (fun x => ∑ x_1, dd (Sl 21 fun x => lc gp) x_1 k x ^ 2) …
  have B := @A gp
  --> B : ∀ (w : Space → ℝ) (v : ℕ → ℕ → ℝ), (∀ (p q : Pr), HI volume (fun x => gp p x * gp q x * w x) (v ↑p ↑q)) → HI volume (fun x => ∑ i, Sl 21 (fun k => if k = i then lc gp else lc gp) x ^ 2 * w (x i)) ((∑ s, cf 21 s ^ 2) * ∑ p ∈ range 114, ∑ q ∈ range 114, DD p q * v p q)
  simp only [ite_self] at B
  --> B : ∀ (w : Space → ℝ) (v : ℕ → ℕ → ℝ), … → HI volume (fun x => ∑ x_1, Sl 21 (fun k => lc gp) x ^ 2 * w (x x_1)) …
  have C := Stwo 21 o (fun a b c d=>∑ y,∑ z,cw a b y*cw c d z*eri y.1 y.2 z.1 z.2) fun a b c d=>
    (HI.sum univ fun y:Pr×Pr=>HI.sum univ fun z:Pr×Pr=>((CK2 (us0 F y.1 y.2) (us0 F z.1 z.2) (gP y.1 y.2) (gP z.1 z.2)).mul (SS y.1 y.2*SS z.1 z.2)).mul (cw a b y*cw c d z)).cg
    (fun x=>by rw [lcm2,lcm2,sum_mul _ _ (1/_),sum_mul_sum]; simp only [gpm F]; /-> a b c d : Fin 41;  x : Space × Space  ⊢ ∑ x_1, ∑ x_2, cw a b x_1 * (SS ↑x_1.1 ↑x_1.2 * NG (us ↑x_1.1 ↑x_1.2) (gP ↑x_1.1 ↑x_1.2) x.1) * (cw c d x_2 * (SS ↑x_2.1 ↑x_2.2 * NG (us ↑x_2.1 ↑x_2.2) (gP ↑x_2.1 ↑x_2.2) x.2) * (1 / ‖x.1 - x.2‖)) = ∑ i, ∑ i_1, cw a b i * cw c d i_1 * (SS ↑i.1 ↑i.2 * SS ↑i_1.1 ↑i_1.2 * (NG (us ↑i.1 ↑i.2) (gP ↑i.1 ↑i.2) x.1 * (NG (us ↑i_1.1 ↑i_1.2) (gP ↑i_1.1 ↑i_1.2) x.2 * (1 / ‖x.1 - x.2‖)))) -/ exact sum_congr rfl fun _ _=>sum_congr rfl fun _ _=>by ring)
    (sum_congr rfl fun y _=>sum_congr rfl fun z _=>by rw [CKe (add_pos (us0 F _ _) (us0 F _ _))]; /-> a b c d : Fin 41;  y : Pr × Pr;  x✝¹ : y ∈ univ;  z : Pr × Pr;  x✝ : z ∈ univ  ⊢ cw a b y * cw c d z * eri ↑y.1 ↑y.2 ↑z.1 ↑z.2 = cw a b y * cw c d z * (SS ↑y.1 ↑y.2 * SS ↑z.1 ↑z.2 * FF (us ↑y.1 ↑y.2 + us ↑z.1 ↑z.2) (‖gP ↑y.1 ↑y.2 - gP ↑z.1 ↑z.2‖ ^ 2)) -/ simp [eri,nsq,gP,sum_range_succ])
  --> C : HI volume (fun x => ∑ i, ∑ j, Sl 21 (fun x => lc gp) x ^ 2 * (1 / ‖x i - x j‖)) ((∑ s, cf 21 s ^ 2) * ∑ a, ∑ b, (∑ y, ∑ z, cw a a y * cw b b z * eri ↑y.1 ↑y.2 ↑z.1 ↑z.2 - if ↑a < 21 ↔ ↑b < 21 then ∑ y, ∑ z, cw a b y * cw b a z * eri ↑y.1 ↑y.2 ↑z.1 ↑z.2 else 0))
  have e : ∑ a,∑ b,((∑ y,∑ z,cw a a y*cw b b z*eri y.1 y.2 z.1 z.2)-if (a.1<21 ↔ b.1<21) then ∑ y,∑ z,cw a b y*cw b a z*eri y.1 y.2 z.1 z.2 else 0)=EE := by
    trans ∑ a,∑ b,∑ y,∑ z,(cw a a y*cw b b z-if (a.1<21 ↔ b.1<21) then cw a b y*cw b a z else 0)*eri y.1 y.2 z.1 z.2
    --> ⊢ … = ∑ a, ∑ b, ∑ y, ∑ z, (cw a a y * cw b b z - if ↑a < 21 ↔ ↑b < 21 then cw a b y * cw b a z else 0) * eri ↑y.1 ↑y.2 ↑z.1 ↑z.2
    · refine sum_congr rfl fun a _=>sum_congr rfl fun b _=>?_
      --> a : Fin 41;  x✝¹ : a ∈ univ;  b : Fin 41;  x✝ : b ∈ univ
      --> ⊢ (∑ y, ∑ z, cw a a y * cw b b z * eri ↑y.1 ↑y.2 ↑z.1 ↑z.2 - if ↑a < 21 ↔ ↑b < 21 then ∑ y, ∑ z, cw a b y * cw b a z * eri ↑y.1 ↑y.2 ↑z.1 ↑z.2 else 0) = ∑ y, ∑ z, (cw a a y * cw b b z - if ↑a < 21 ↔ ↑b < 21 then cw a b y * cw b a z else 0) * eri ↑y.1 ↑y.2 ↑z.1 ↑z.2
      split_ifs <;> simp only [sub_zero,sub_mul,sum_sub_distrib]
    --> ⊢ ∑ a, ∑ b, ∑ y, ∑ z, (cw a a y * cw b b z - if ↑a < 21 ↔ ↑b < 21 then cw a b y * cw b a z else 0) * eri ↑y.1 ↑y.2 ↑z.1 ↑z.2 = EE
    trans ∑ y:Pr×Pr,∑ z:Pr×Pr,(DD y.1 y.2*DD z.1 z.2-Da y.1 z.2*Da z.1 y.2-Db y.1 z.2*Db z.1 y.2)*eri y.1 y.2 z.1 z.2
    --> ⊢ … = ∑ y, ∑ z, (DD ↑y.1 ↑y.2 * DD ↑z.1 ↑z.2 - Da ↑y.1 ↑z.2 * Da ↑z.1 ↑y.2 - Db ↑y.1 ↑z.2 * Db ↑z.1 ↑y.2) * eri ↑y.1 ↑y.2 ↑z.1 ↑z.2
    · rw [sum_comm_cycle]; refine sum_congr rfl fun y _=>?_
      --> y : Pr × Pr;  x✝ : y ∈ univ
      --> ⊢ ∑ x, ∑ y_1, ∑ z, (cw x x y * cw y_1 y_1 z - if ↑x < 21 ↔ ↑y_1 < 21 then cw x y_1 y * cw y_1 x z else 0) * eri ↑y.1 ↑y.2 ↑z.1 ↑z.2 = …
      rw [sum_comm_cycle]; refine sum_congr rfl fun z _=>?_
      --> z : Pr × Pr;  x✝ : z ∈ univ  ⊢ ∑ x, ∑ y_1, … = …
      simp only [←sum_mul]; refine congrArg (·*_) ?_
      --> ⊢ ∑ i, ∑ i_1, (cw i i y * cw i_1 i_1 z - if ↑i < 21 ↔ ↑i_1 < 21 then cw i i_1 y * cw i_1 i z else 0) = … - Db ↑y.1 ↑z.2 * Db ↑z.1 ↑y.2
      simp only [←DDe,Da,Db,sum_range,sum_mul_sum,←sum_sub_distrib]
      --> ⊢ … = ∑ x, ∑ x_1, ((cw x x y * cw x_1 x_1 z - (if ↑x < 21 then co (↑x % 21) ↑y.1 * co (↑x % 21) ↑z.2 else 0) * if ↑x_1 < 21 then co (↑x_1 % 21) ↑z.1 * co (↑x_1 % 21) ↑y.2 else 0) - (if ↑x < 21 then 0 else co (↑x % 21) ↑y.1 * co (↑x % 21) ↑z.2) * if ↑x_1 < 21 then 0 else co (↑x_1 % 21) ↑z.1 * co (↑x_1 % 21) ↑y.2)
      refine sum_congr rfl fun a _=>sum_congr rfl fun b _=>?_
      --> a : Fin 41;  x✝¹ : a ∈ univ;  b : Fin 41;  x✝ : b ∈ univ
      --> ⊢ (cw a a y * cw b b z - if ↑a < 21 ↔ ↑b < 21 then cw a b y * cw b a z else 0) = (cw a a y * cw b b z - (if ↑a < 21 then co (↑a % 21) ↑y.1 * co (↑a % 21) ↑z.2 else 0) * if ↑b < 21 then co (↑b % 21) ↑z.1 * co (↑b % 21) ↑y.2 else 0) - (if ↑a < 21 then 0 else co (↑a % 21) ↑y.1 * co (↑a % 21) ↑z.2) * if ↑b < 21 then 0 else co (↑b % 21) ↑z.1 * co (↑b % 21) ↑y.2
      by_cases p:a.1<21 <;> by_cases q:b.1<21 <;> simp [p,q,cw] <;> ring
    --> ⊢ ∑ y, ∑ z, (DD ↑y.1 ↑y.2 * DD ↑z.1 ↑z.2 - Da ↑y.1 ↑z.2 * Da ↑z.1 ↑y.2 - Db ↑y.1 ↑z.2 * Db ↑z.1 ↑y.2) * eri ↑y.1 ↑y.2 ↑z.1 ↑z.2 = EE
    · simp only [EEe F,W0,sum_range,Fintype.sum_prod_type]
  rw [e] at C
  --> C : HI volume (fun x => ∑ i, ∑ j, Sl 21 (fun x => lc gp) x ^ 2 * (1 / ‖x i - x j‖)) ((∑ s, cf 21 s ^ 2) * EE)
  refine ⟨_,_,cfp 41 21,Sls 21 lcs,Slb 21 (p:=lc gp) fun a=>BM.sum _ fun p=>(BM.const _).mul (NGb (gs0 F p) _),Slp _ _,?_⟩
  --> ⊢ HI volume (fun x => Sl 21 (fun x => lc gp) x ^ 2) (∑ s, cf 21 s ^ 2) ∧ HI volume (en (Sl 21 fun x => lc gp)) ((∑ s, cf 21 s ^ 2) * EH) ∧ HI volume (fun x => Sl 21 (fun x => lc gp) x ^ 2 * SW x) ((∑ s, cf 21 s ^ 2) * EW)
  choose ov o1 o2 using id o
  --> ov : Fin 41 → Fin 41 → ℝ;  o1 : ∀ (a b : Fin 41), HI volume (fun x => lc gp a x * lc gp b x) (ov a b)
  --> o2 : ∀ (a b : Fin 41), (↑a < 21 ↔ ↑b < 21) → ov a b = if a = b then 1 else 0
  have N := Sone 21 o (lc gp) (fun _=>1) ov (by simpa only [mul_one] using o1)
  --> N : HI volume (fun x => ∑ i, Sl 21 (fun k => if k = i then lc gp else lc gp) x ^ 2 * 1) ((∑ s, cf 21 s ^ 2) * ∑ a, ov a a)
  simp only [ite_self,fun a=>o2 a a Iff.rfl,if_true,mul_one,sum_const,card_univ,Fintype.card_fin,nsmul_eq_mul,Nat.cast_ofNat] at N
  --> N : HI volume (fun x => 41 * Sl 21 (fun k => lc gp) x ^ 2) ((∑ s, cf 21 s ^ 2) * 41)
  clear A d e
  generalize Sl 21 (fun _=>lc gp)=u at *
  --> u : (Fin 41 → Space) → ℝ;  T : ∀ (k : Fin 3), HI volume (fun x => ∑ x_1, dd u x_1 k x ^ 2) …
  --> B : ∀ (w : Space → ℝ) (v : ℕ → ℕ → ℝ), … → HI volume (fun x => ∑ x_1, u x ^ 2 * w (x x_1)) …
  --> C : HI volume (fun x => ∑ i, ∑ j, u x ^ 2 * (1 / ‖x i - x j‖)) ((∑ s, cf 21 s ^ 2) * EE)
  --> N : HI volume (fun x => 41 * u x ^ 2) ((∑ s, cf 21 s ^ 2) * 41)
  --> ⊢ HI volume (fun x => u x ^ 2) (∑ s, cf 21 s ^ 2) ∧ HI volume (en u) ((∑ s, cf 21 s ^ 2) * EH) ∧ HI volume (fun x => u x ^ 2 * SW x) ((∑ s, cf 21 s ^ 2) * EW)
  generalize ∑ s,cf (N:=41) 21 s^2=n at *
  --> n : ℝ;  T : ∀ (k : Fin 3), HI volume (fun x => ∑ x_1, dd u x_1 k x ^ 2) (n * …)
  --> B : ∀ (w : Space → ℝ) (v : ℕ → ℕ → ℝ), … → HI volume … (n * …)
  --> C : HI volume (fun x => ∑ i, ∑ j, u x ^ 2 * (1 / ‖x i - x j‖)) (n * EE)
  --> N : HI volume (fun x => 41 * u x ^ 2) (n * 41)
  --> ⊢ HI volume (fun x => u x ^ 2) n ∧ HI volume (en u) (n * EH) ∧ HI volume (fun x => u x ^ 2 * SW x) (n * EW)
  have N : HI volume (fun x=>u x^2) n := (N.mul (1/41)).cg (fun x=>by ring) (by ring)
  have V (a:Fin 2) := B (fun y=>1/‖y-PA a‖) (va a) fun p q=>((CKc (us0 F p q) le_rfl (gP p q) (PA a)).mul (SS p q)).cg (fun x=>by rw [gpm F,CKz,norm_sub_rev,mul_assoc]) (by rw [add_zero,CKe (us0 F p q)]; /-> a : Fin 2;  p q : Pr  ⊢ va ↑a ↑p ↑q = SS ↑p ↑q * FF (us ↑p ↑q) (‖gP ↑p ↑q - PA ↑a‖ ^ 2) -/ simp [va,nsq,gP,PA])
  --> V : ∀ (a : Fin 2), HI volume (fun x => ∑ x_1, u x ^ 2 * (1 / ‖x x_1 - PA ↑a‖)) (n * ∑ p ∈ range 114, ∑ q ∈ range 114, DD p q * va (↑a) p q)
  have W (k:Fin 3) t : HI volume (fun x=>∑ i,u x^2*ex k t (x i)) (n*ew k t) := B (ex k t) (fun p q=>SS p q*exp (t*PP p q k-kk*LL k+t^2*us p q/4)) fun p q=>((NGe (us0 F p q) (gP p q) k t (kk*LL k)).mul (SS p q)).cg (fun x=>by rw [gpm F,ex,mul_assoc]) rfl
  refine ⟨N,(((((HI.sum univ T).add C).mul (1/2)).add ((HI.sum univ fun a=>(V a).mul (ZZ a)).mul (-1))).add (N.mul (408/4.228))).cg (fun x=>?_) ?_,(HI.sum univ fun k=>(W k kk).add (W k (-kk))).cg (fun x=>?_) ?_⟩
  --> x : Fin 41 → Space
  --> ⊢ en u x = 1 / 2 * (∑ i, ∑ x_1, dd u x_1 i x ^ 2 + ∑ i, ∑ j, u x ^ 2 * (1 / ‖x i - x j‖)) + -1 * ∑ i, ZZ ↑i * ∑ x_1, u x ^ 2 * (1 / ‖x x_1 - PA ↑i‖) + 408 / 4.228 * u x ^ 2
  · simp only [en,pot,g2,Fin.sum_univ_two,Fin.sum_univ_three,sum_add_distrib,←mul_sum]; ring
  --> ⊢ n * EH = 1 / 2 * (∑ i, n * ∑ p ∈ range 114, ∑ q ∈ range 114, DD p q * tk (↑i) p q + n * EE) + -1 * ∑ i, ZZ ↑i * (n * ∑ p ∈ range 114, ∑ q ∈ range 114, DD p q * va (↑i) p q) + 408 / 4.228 * n
  · simp only [EH,ET,EV,sum_range (n:=2),sum_range (n:=3),Fin.sum_univ_two,Fin.sum_univ_three]; ring
  --> x : Fin 41 → Space
  --> ⊢ u x ^ 2 * SW x = ∑ i, (∑ i_1, u x ^ 2 * ex i kk (x i_1) + ∑ i_1, u x ^ 2 * ex i (-kk) (x i_1))
  · simp only [SW,mul_sum,mul_add,sum_add_distrib]
  --> ⊢ n * EW = ∑ i, (n * ew (↑i) kk + n * ew (↑i) (-kk))
  · simp only [EW,sum_range,mul_sum,mul_add]
lemma ramp : ∃ h d:ℝ→ℝ,ContDiff ℝ (⊤:ℕ∞) h ∧ (∀ x,HasDerivAt h (d x) x) ∧ (∀ x,d x^2*x≤ 2.56) ∧ (∀ x,1≤ x → cos (h x)=0) ∧ ∀ x,0≤ x → sin (h x)^2≤ 1.6*x := by
  let b : ContDiffBump (1/2:ℝ) := ⟨0.499,1/2,by norm_num,by norm_num⟩
  let d x := π/2*b.normed volume x
  have s : ContDiff ℝ (⊤:ℕ∞) d := contDiff_const.mul b.contDiff_normed
  have D x := (s.continuous.integral_hasStrictDerivAt 0 x).hasDerivAt
  --> D : ∀ (x : ℝ), HasDerivAt (fun u => ∫ (x : ℝ) in 0..u, d x) (d x) x
  have d0 x : 0≤ d x := mul_nonneg (by positivity) (b.nonneg_normed x)
  have d1 x : d x≤ 1.6 := by
    have := b.normed_le_div_measure_closedBall_rIn volume x
    --> this : b.normed volume x ≤ 1 / volume.real (Metric.closedBall (1 / 2) b.rIn)
    rw [Real.volume_real_closedBall b.rIn_pos.le,show b.rIn=0.499 from rfl] at this
    --> this : b.normed volume x ≤ 1 / (2 * 0.499)
    norm_num at this
    --> this : b.normed volume x ≤ 500 / 499
    simp only [d]; /-> ⊢ π / 2 * b.normed volume x ≤ 1.6 -/ nlinarith [pi_lt_d2,pi_pos]
  have z x (h:d x≠0) : 0<x ∧ x<1 := by
    have : x∈Function.support (b.normed volume) := right_ne_zero_of_mul h
    rw [b.support_normed_eq,Real.ball_eq_Ioo,show b.rOut=1/2 from rfl] at this
    --> this : x ∈ Set.Ioo (1 / 2 - 1 / 2) (1 / 2 + 1 / 2)
    constructor <;> linarith [this.1,this.2]
  refine ⟨_,d,contDiff_infty_iff_deriv.2 ⟨fun x=>(D x).differentiableAt,by rwa [funext fun x=>(D x).deriv]⟩,D,fun x=>?_,fun x h=>?_,fun x h=>?_⟩
  --> x : ℝ  ⊢ d x ^ 2 * x ≤ 2.56
  · by_cases e:d x=0
    --> e : d x = 0
    · rw [e]; /-> ⊢ 0 ^ 2 * x ≤ 2.56 -/ norm_num
    --> e : ¬d x = 0
    have : d x^2≤ 2.56 := by nlinarith [d0 x,d1 x]
    nlinarith [(z x e).2,sq_nonneg (d x)]
  --> x : ℝ;  h : 1 ≤ x  ⊢ cos (∫ (x : ℝ) in 0..x, d x) = 0
  · rw [intervalIntegral.integral_eq_integral_of_support_subset fun y n=>⟨(z y n).1,(z y n).2.le.trans h⟩]
    --> ⊢ cos (∫ (x : ℝ), d x ∂volume) = 0
    simp only [d,integral_const_mul,b.integral_normed,mul_one,cos_pi_div_two]
  --> x : ℝ;  h : 0 ≤ x  ⊢ sin (∫ (x : ℝ) in 0..x, d x) ^ 2 ≤ 1.6 * x
  · have := intervalIntegral.norm_integral_le_of_norm_le_const (a:=0) (b:=x) (f:=d) fun y _=>(norm_of_nonneg (d0 y)).trans_le (d1 y)
    --> this : ‖∫ (x : ℝ) in 0..x, d x‖ ≤ 1.6 * |x - 0|
    rw [sub_zero,abs_of_nonneg h] at this
    --> this : ‖∫ (x : ℝ) in 0..x, d x‖ ≤ 1.6 * x
    rw [←sq_abs,sq]; /-> ⊢ |sin (∫ (x : ℝ) in 0..x, d x)| * |sin (∫ (x : ℝ) in 0..x, d x)| ≤ 1.6 * x -/ exact (mul_le_of_le_one_left (abs_nonneg _) (abs_sin_le_one _)).trans (abs_sin_le_abs.trans this)
lemma SWs : ContDiff ℝ (⊤:ℕ∞) SW := by unfold SW ex; /-> ⊢ ContDiff ℝ ↑⊤ fun x => ∑ k, ∑ i, (rexp (kk * (x i).ofLp k - kk * LL ↑k) + rexp (-kk * (x i).ofLp k - kk * LL ↑k)) -/ fun_prop
lemma ex0 (k t y) : 0<ex k t y := exp_pos _
lemma SWl (x:Cf) (i k) : ex k kk (x i)+ex k (-kk) (x i)≤ SW x := by
  rw [SW,←Fintype.sum_prod_type']
  --> ⊢ ex k kk (x i) + ex k (-kk) (x i) ≤ ∑ x_1, (ex x_1.1 kk (x x_1.2) + ex x_1.1 (-kk) (x x_1.2))
  exact single_le_sum (f:=fun z:Fin 3×Fin 41=>ex z.1 kk (x z.2)+ex z.1 (-kk) (x z.2)) (fun _ _=>(add_pos (ex0 _ _ _) (ex0 _ _ _)).le) (mem_univ (k,i))
lemma SWg (x) : ∑ i,g2 SW i x≤ kk^2*SW x*SW x := by
  have e i k : dd SW i k x=kk*(ex k kk (x i)-ex k (-kk) (x i)) := by
    have E k c (y v:Space) : HasDerivAt (fun t:ℝ=>ex k c (y+t•v)) (v k*(c*ex k c y)) 0 :=
      (((((hasDerivAt_id' (0:ℝ)).mul_const (v k)).const_add (y k)).const_mul c).sub_const (kk*LL k)).exp.congr_deriv (by simp [ex]; /-> c : ℝ;  y v : Space  ⊢ rexp (c * y.ofLp k - kk * LL ↑k) * (c * v.ofLp k) = v.ofLp k * (c * rexp (c * y.ofLp k - kk * LL ↑k)) -/ ring)
    let v : Cf := Pi.single i (ee k)
    refine ((dline SWs x v).unique (HasDerivAt.fun_sum (u:=univ) fun l _=>HasDerivAt.fun_sum (u:=univ) fun j _=>(E l kk (x j) (v j)).fun_add (E l (-kk) (x j) (v j)))).trans ?_
    --> ⊢ ∑ i, ∑ i_1, ((v i_1).ofLp i * (kk * ex i kk (x i_1)) + (v i_1).ofLp i * (-kk * ex i (-kk) (x i_1))) = …
    rw [sum_comm,Fintype.sum_eq_single i fun j n=>by simp [v,n],Fintype.sum_eq_single k fun j n=>by simp [v,ee,n]]
    --> ⊢ (v i).ofLp k * (kk * ex k kk (x i)) + (v i).ofLp k * (-kk * ex k (-kk) (x i)) = …
    simp [v,ee]; /-> ⊢ kk * ex k kk (x i) + -(kk * ex k (-kk) (x i)) = kk * (ex k kk (x i) - ex k (-kk) (x i)) -/ ring
  conv_rhs => arg 2; rw [SW,sum_comm]
  --> ⊢ ∑ i, g2 SW i x ≤ kk ^ 2 * SW x * ∑ y, ∑ x_1, (ex x_1 kk (x y) + ex x_1 (-kk) (x y))
  simp only [mul_sum,g2,e]; refine sum_le_sum fun i _=>sum_le_sum fun k _=>?_
  --> i : Fin 41;  x✝¹ : i ∈ univ;  k : Fin 3;  x✝ : k ∈ univ
  --> ⊢ (kk * (ex k kk (x i) - ex k (-kk) (x i))) ^ 2 ≤ kk ^ 2 * SW x * (ex k kk (x i) + ex k (-kk) (x i))
  rw [mul_pow,mul_assoc]; refine mul_le_mul_of_nonneg_left ?_ (sq_nonneg _)
  --> ⊢ (ex k kk (x i) - ex k (-kk) (x i)) ^ 2 ≤ SW x * (ex k kk (x i) + ex k (-kk) (x i))
  nlinarith [SWl x i k,ex0 k kk (x i),ex0 k (-kk) (x i)]
lemma upper (F:Facts) : ∃ u,(Sy 21).IsState u ∧ (Sy 21).energy u≤ E0+(EH-E0+1.28*kk^2*EW)/(1-1.6*EW) := by
  obtain ⟨u,n,n0,s,b,P,N,E,W⟩ := trial F
  --> u : Cf → ℝ;  n : ℝ;  n0 : 0 < n;  s : ContDiff ℝ (↑⊤) u;  b : BM u;  P : Pauli 21 u
  --> N : HI volume (fun x => u x ^ 2) n;  E : HI volume (en u) (n * EH)
  --> W : HI volume (fun x => u x ^ 2 * SW x) (n * EW)
  obtain ⟨h,d,hs,D,d1,z,sn⟩ := ramp
  --> h d : ℝ → ℝ;  hs : ContDiff ℝ (↑⊤) h;  D : ∀ (x : ℝ), HasDerivAt h (d x) x
  --> d1 : ∀ (x : ℝ), d x ^ 2 * x ≤ 2.56;  z : ∀ (x : ℝ), 1 ≤ x → cos (h x) = 0
  --> sn : ∀ (x : ℝ), 0 ≤ x → sin (h x) ^ 2 ≤ 1.6 * x
  have ws := SWs
  --> ws : ContDiff ℝ (↑⊤) SW
  let v x := cos (h (SW x))*u x
  let w x := sin (h (SW x))*u x
  have sv : ContDiff ℝ (⊤:ℕ∞) v := by fun_prop
  have sw : ContDiff ℝ (⊤:ℕ∞) w := by fun_prop
  have bv : BM v := BM.mul ⟨(hs.comp ws).cos.continuous.measurable,1,fun _=>abs_cos_le_one _⟩ b
  have bw : BM w := BM.mul ⟨(hs.comp ws).sin.continuous.measurable,1,fun _=>abs_sin_le_one _⟩ b
  have pa (f:ℝ→ℝ) : Pauli 21 fun x=>f (h (SW x))*u x := fun i j a c x=>by
    --> f : ℝ → ℝ;  i j : Fin 41;  a : i ≠ j;  c : ↑i < 21 ↔ ↑j < 21;  x : Fin 41 → Space
    --> ⊢ (fun x => f (h (SW x)) * u x) (x ∘ ⇑(Equiv.swap i j)) = -(fun x => f (h (SW x)) * u x) x
    have : SW (x∘Equiv.swap i j)=SW x := sum_congr rfl fun k _=>Equiv.sum_comp (Equiv.swap i j) fun i=>ex k kk (x i)+ex k (-kk) (x i)
    simp only [this,P i j a c,mul_neg]
  have pv : Pauli 21 v := pa cos
  have S0 x : 0≤ SW x := by unfold SW ex; /-> ⊢ 0 ≤ ∑ k, ∑ i, (rexp (kk * (x i).ofLp k - kk * LL ↑k) + rexp (-kk * (x i).ofLp k - kk * LL ↑k)) -/ positivity
  have rg x (k:v x≠0) i : x i∈region := regi.2 fun l=>by
    --> x : Cf;  k : v x ≠ 0;  i : Fin 41;  l : Fin 3  ⊢ |(x i).ofLp l| < LL ↑l
    have a : SW x<1 := not_le.1 fun a=>left_ne_zero_of_mul k (z _ a)
    have p : ex l kk (x i)<1 := by linarith [SWl x i l,ex0 l (-kk) (x i)]
    have q : ex l (-kk) (x i)<1 := by linarith [SWl x i l,ex0 l kk (x i)]
    rw [ex,exp_lt_one_iff] at p q
    --> p : kk * (x i).ofLp l - kk * LL ↑l < 0;  q : -kk * (x i).ofLp l - kk * LL ↑l < 0
    have := F.1.2.2.2.2
    --> this : 0 < kk
    rw [abs_lt]; /-> ⊢ -LL ↑l < (x i).ofLp l ∧ (x i).ofLp l < LL ↑l -/ constructor <;> nlinarith only [p,q,this]
  have cv : HasCompactSupport v := .of_support_subset_isCompact (isCompact_univ_pi fun _=>BXc) fun x k i _=>BXr (rg x k i)
  have I {f:Cf→ℝ} (l:LocallyIntegrable f) (z:∀ x∉tsupport v,f x=0) : ∃ r,HI volume f r := ⟨_,(l.integrableOn_isCompact cv).integrable_of_forall_notMem_eq_zero z,rfl⟩
  obtain ⟨m,M⟩ := I (f:=fun x=>v x^2) (sv.continuous.pow 2).locallyIntegrable fun x k=>by simp [image_eq_zero_of_notMem_tsupport k]
  --> m : ℝ;  M : HI volume (fun x => v x ^ 2) m
  obtain ⟨e,V⟩ := I (enl sv) fun x k=>by simp [en,g2,dd,image_eq_zero_of_notMem_tsupport k,fderiv_of_notMem_tsupport ℝ k]
  --> e : ℝ;  V : HI volume (en v) e
  have vw x : v x^2+w x^2=u x^2 := by simp only [v,w]; /-> ⊢ (cos (h (SW x)) * u x) ^ 2 + (sin (h (SW x)) * u x) ^ 2 = u x ^ 2 -/ linear_combination u x^2*sin_sq_add_cos_sq (h (SW x))
  have ml := (N.add (W.mul (-1.6))).le M fun x=>by have := vw x; simp only [w] at this; /-> x : Cf;  this : v x ^ 2 + (sin (h (SW x)) * u x) ^ 2 = u x ^ 2  ⊢ u x ^ 2 + -1.6 * (u x ^ 2 * SW x) ≤ v x ^ 2 -/ linear_combination u x^2*sn _ (S0 x)-this
  --> ml : n + -1.6 * (n * EW) ≤ m
  have K x i k : dd v i k x^2+dd w i k x^2=dd u i k x^2+(u x^2*d (SW x)^2)*dd SW i k x^2 := by
    have a := (D (SW x)).comp_hasFDerivAt x (ws.differentiable (by simp) x).hasFDerivAt
    --> a : HasFDerivAt (h ∘ SW) (d (SW x) • fderiv ℝ SW x) x
    have c := (s.differentiable (by simp) x).hasFDerivAt
    --> c : HasFDerivAt u (fderiv ℝ u x) x
    have p : fderiv ℝ v x=_ := (a.cos.mul c).fderiv
    --> p : fderiv ℝ v x = cos ((h ∘ SW) x) • fderiv ℝ u x + u x • -sin ((h ∘ SW) x) • d (SW x) • fderiv ℝ SW x
    have q : fderiv ℝ w x=_ := (a.sin.mul c).fderiv
    --> q : fderiv ℝ w x = sin ((h ∘ SW) x) • fderiv ℝ u x + u x • cos ((h ∘ SW) x) • d (SW x) • fderiv ℝ SW x
    rw [←mul_one (dd u i k x^2+_),←sin_sq_add_cos_sq (h (SW x))]
    --> ⊢ dd v i k x ^ 2 + dd w i k x ^ 2 = (dd u i k x ^ 2 + …) * (sin (h (SW x)) ^ 2 + cos (h (SW x)) ^ 2)
    simp only [dd,p,q,ContinuousLinearMap.add_apply,ContinuousLinearMap.smul_apply,smul_eq_mul,Function.comp]; /-> ⊢ (cos (h (SW x)) * (fderiv ℝ u x) (Pi.single i (ee k)) + u x * (-sin (h (SW x)) * (d (SW x) * (fderiv ℝ SW x) (Pi.single i (ee k))))) ^ 2 + (sin (h (SW x)) * (fderiv ℝ u x) (Pi.single i (ee k)) + u x * (cos (h (SW x)) * (d (SW x) * (fderiv ℝ SW x) (Pi.single i (ee k))))) ^ 2 = ((fderiv ℝ u x) (Pi.single i (ee k)) ^ 2 + u x ^ 2 * d (SW x) ^ 2 * (fderiv ℝ SW x) (Pi.single i (ee k)) ^ 2) * … -/ ring
  have G := V.add (M.mul (-E0))
  --> G : HI volume (fun x => en v x + -E0 * v x ^ 2) (e + -E0 * m)
  have f1 := free F sv bv pv G fun x=>by linarith
  --> f1 : 0 ≤ e + -E0 * m
  have f2 := free F sw bw (pa sin) (((E.add (N.mul (-E0))).add (W.mul (1.28*kk^2))).add (G.mul (-1))) fun x=>by
    --> x : Fin 41 → Space
    --> ⊢ en w x - E0 * w x ^ 2 ≤ en u x + -E0 * u x ^ 2 + 1.28 * kk ^ 2 * (u x ^ 2 * SW x) + -1 * (en v x + -E0 * v x ^ 2)
    have a : ∑ i,g2 v i x+∑ i,g2 w i x=∑ i,g2 u i x+(u x^2*d (SW x)^2)*∑ i,g2 SW i x := by simp only [g2,mul_sum,←sum_add_distrib,K]
    have := S0 x
    --> this : 0 ≤ SW x
    simp only [en]; /-> ⊢ 1 / 2 * ∑ i, g2 w i x + pot x * w x ^ 2 - E0 * w x ^ 2 ≤ 1 / 2 * ∑ i, g2 u i x + pot x * u x ^ 2 + -E0 * u x ^ 2 + 1.28 * kk ^ 2 * (u x ^ 2 * SW x) + -1 * (1 / 2 * ∑ i, g2 v i x + pot x * v x ^ 2 + -E0 * v x ^ 2) -/ linear_combination a/2+(pot x-E0)*vw x+(u x^2*d (SW x)^2/2)*SWg x+(u x^2*kk^2*SW x/2)*d1 (SW x)
  --> f2 : 0 ≤ n * EH + -E0 * n + 1.28 * kk ^ 2 * (n * EW) + -1 * (e + -E0 * m)
  have w0 : 0<1-1.6*EW := sub_pos.2 F.2.2.2.2.2.2.2.2.2.2.2.2.1.1
  have m0 : 0< m := by linarith [mul_pos n0 w0]
  clear_value v w
  have c2 : ((√m)⁻¹)^2=m⁻¹ := by rw [inv_pow,sq_sqrt m0.le]
  generalize (√m)⁻¹=c at c2
  --> c : ℝ;  c2 : c ^ 2 = m⁻¹
  refine ⟨fun x=>c*v x,⟨contDiff_const.mul sv,cv.mul_left,⟨fun i j a b x=>by simp only [pv i j a b,mul_neg],fun x k=>rg x (right_ne_zero_of_mul k)⟩,by simp only [mul_pow,integral_const_mul,M.e,c2,inv_mul_cancel₀ m0.ne']⟩,?_⟩
  --> ⊢ ((Sy 21).energy fun x => c * v x) ≤ E0 + (EH - E0 + 1.28 * kk ^ 2 * EW) / (1 - 1.6 * EW)
  have q x : en (fun x=>c*v x) x=m⁻¹*en v x := by
    simp only [en,g2,dd,fderiv_const_mul (sv.differentiable (by simp) x),ContinuousLinearMap.smul_apply,smul_eq_mul,mul_pow,c2,←mul_sum]; /-> ⊢ 1 / 2 * (m⁻¹ * ∑ i, ∑ i_1, (fderiv ℝ v x) (Pi.single i (ee i_1)) ^ 2) + pot x * (m⁻¹ * v x ^ 2) = m⁻¹ * (1 / 2 * ∑ i, ∑ k, (fderiv ℝ v x) (Pi.single i (ee k)) ^ 2 + pot x * v x ^ 2) -/ ring
  simp only [ene,q,integral_const_mul,V.e]
  --> ⊢ m⁻¹ * e ≤ E0 + (EH - E0 + 1.28 * kk ^ 2 * EW) / (1 - 1.6 * EW)
  rw [←sub_le_iff_le_add',show m⁻¹*e-E0=(e+ -E0*m)/m by field_simp; ring,←mul_div_mul_left _ (1-1.6*EW) n0.ne']
  --> ⊢ (e + -E0 * m) / m ≤ n * (EH - E0 + 1.28 * kk ^ 2 * EW) / (n * (1 - 1.6 * EW))
  exact div_le_div₀ (by linarith) (by linarith) (mul_pos n0 w0) (by linarith)
lemma both (F:Facts) : CC+41*mu-0.2*Om-0.1*log 42≤ quantity ∧ quantity≤ E0+(EH-E0+1.28*kk^2*EW)/(1-1.6*EW) := by
  obtain ⟨u,s,e⟩ := upper F
  --> u : (Fin 41 → Space) → ℝ;  s : (Sy 21).IsState u
  --> e : (Sy 21).energy u ≤ E0 + (EH - E0 + 1.28 * kk ^ 2 * EW) / (1 - 1.6 * EW)
  have z up : (0:ℝ)∈ZS up := ⟨0,Fin.elim0,by simp,by simp,by simp⟩
  have b up : BddAbove (ZS up) := ⟨_,Zle F up⟩
  have A : exp (-(Sy 21).energy u/0.1)≤ ∑ up∈range 42,sSup (ZS up) :=
    (le_csSup (b 21) ⟨1,fun _=>u,fun _=>s,fun a b n=>(n (Subsingleton.elim _ _)).elim,by simp⟩).trans (single_le_sum (f:=fun up=>sSup (ZS up)) (fun up _=>le_csSup (b up) (z up)) (by simp))
  have B := sum_le_sum (s:=range 42) fun up _=>csSup_le ⟨0,z up⟩ (Zle F up)
  --> B : ∑ i ∈ range 42, sSup (ZS i) ≤ ∑ i ∈ range 42, rexp (-10 * CC - 410 * mu + 2 * Om)
  have B := log_le_log ((exp_pos _).trans_le A) B
  --> B : log (∑ up ∈ range 42, sSup (ZS up)) ≤ log (∑ i ∈ range 42, rexp (-10 * CC - 410 * mu + 2 * Om))
  have A := log_le_log (exp_pos _) A
  --> A : log (rexp (-(Sy 21).energy u / 0.1)) ≤ log (∑ up ∈ range 42, sSup (ZS up))
  rw [sum_const,card_range,nsmul_eq_mul,log_mul (by norm_num) (exp_ne_zero _),log_exp,Nat.cast_ofNat] at B
  --> B : log (∑ up ∈ range 42, sSup (ZS up)) ≤ log 42 + (-10 * CC - 410 * mu + 2 * Om)
  rw [log_exp,div_le_iff₀ (by norm_num)] at A
  --> A : -(Sy 21).energy u ≤ log (∑ up ∈ range 42, sSup (ZS up)) * 0.1
  rw [show quantity= -0.1*log (∑ up∈range 42,sSup (ZS up)) from rfl]
  --> ⊢ … ≤ -0.1 * log (∑ up ∈ range 42, sSup (ZS up)) ∧ -0.1 * log (∑ up ∈ range 42, sSup (ZS up)) ≤ …
  constructor <;> linarith

end
theorem main : Facts → Claim (-1588.4095) ∧ ¬Claim (-1496.8039) := by
  intro F
  --> F : Facts
  have h := F.2.2.2.2.2.2.2.2.2
  --> h : -1588.4095 ≤ CC + 41 * mu - 0.2 * Om - 0.1 * log 42 ∧ (∀ p < 114, 0 < gs p) ∧ (∀ k < 21, 0 < cn k) ∧ (1.6 * EW < 1 ∧ E0 < -1400.0 ∧ E0 + (EH - E0 + 1.28 * kk ^ 2 * EW) / (1 - 1.6 * EW) < -1496.8039) ∧ True
  exact ⟨h.1.trans (both F).1,not_le.2 ((both F).2.trans_lt h.2.2.2.1.2.2)⟩
```
